# BeLiH₃⁺: spin gap: bounds proved in Lean

## Problem

I want rigorous lower and upper bounds on a spin gap, in hartree, of the cluster BeLiH₃⁺ in a distorted geometry. It is the lowest energy among states with total spin 3/2, minus the lowest among states with total spin 1/2. The Hamiltonian is the nonrelativistic Coulomb one, with fixed point nuclei, and the energy includes their repulsion. The Lean file below gives their positions in bohr.

## Result

The exact value is between -49.805 and 135.113.

## The claim in Lean 4

```lean
import Mathlib

open MeasureTheory

abbrev Space := EuclideanSpace ℝ (Fin 3)

/-- `N` quantum particles: their masses, their potential energy, and a condition on their wave function. -/
structure Particles (N : ℕ) where
  mass : Fin N → ℝ
  potential : (Fin N → Space) → ℝ
  Allowed : ((Fin N → Space) → ℝ) → Prop

def Particles.IsState {N : ℕ} (S : Particles N) (ψ : (Fin N → Space) → ℝ) : Prop :=
  ContDiff ℝ (⊤ : ℕ∞) ψ ∧ HasCompactSupport ψ ∧ S.Allowed ψ ∧ ∫ x, ψ x ^ 2 = 1

noncomputable def kinetic {N : ℕ} (mass : Fin N → ℝ) (ψ : (Fin N → Space) → ℝ)
    (x : Fin N → Space) : ℝ :=
  ∑ i, ∑ k, fderiv ℝ ψ x (Pi.single i (EuclideanSpace.single k 1)) ^ 2 / (2 * mass i)

noncomputable def Particles.energy {N : ℕ} (S : Particles N) (ψ : (Fin N → Space) → ℝ) : ℝ :=
  ∫ x, (kinetic S.mass ψ x + S.potential x * ψ x ^ 2)

noncomputable def Particles.groundEnergy {N : ℕ} (S : Particles N) : ℝ :=
  sInf (S.energy '' {ψ | S.IsState ψ})

/-- The Pauli principle for electrons, of which the first `up` have spin up and the rest spin down. -/
def Pauli {N : ℕ} (up : ℕ) (ψ : (Fin N → Space) → ℝ) : Prop :=
  ∀ i j : Fin N, i ≠ j → (i.val < up ↔ j.val < up) → ∀ x, ψ (x ∘ Equiv.swap i j) = -ψ x

/-- The Coulomb energy of electrons at `x`, among nuclei given as (charge, position). -/
noncomputable def coulomb {N : ℕ} (nuclei : List (ℝ × Space)) (x : Fin N → Space) : ℝ :=
  ∑ i, ((∑ j ∈ Finset.Iio i, 1 / ‖x i - x j‖) - (nuclei.map fun n => n.1 / ‖x i - n.2‖).sum)

/-- The Coulomb repulsion of the nuclei, with each pair counted once. -/
noncomputable def nuclearRepulsion : List (ℝ × Space) → ℝ
  | [] => 0
  | n :: rest => (rest.map fun m => n.1 * m.1 / ‖n.2 - m.2‖).sum + nuclearRepulsion rest

/-- `N` electrons, `up` of them with spin up, among fixed nuclei. -/
noncomputable def molecule (N up : ℕ) (nuclei : List (ℝ × Space)) : Particles N where
  mass _ := 1
  potential x := coulomb nuclei x + nuclearRepulsion nuclei
  Allowed := Pauli up

/-- The same particles, with a further condition on their wave function. -/
def Particles.restrict {N : ℕ} (S : Particles N) (P : ((Fin N → Space) → ℝ) → Prop) : Particles N :=
  { S with Allowed := fun ψ => S.Allowed ψ ∧ P ψ }

/-- The same particles, with `V` added to their potential energy. -/
def Particles.perturb {N : ℕ} (S : Particles N) (V : (Fin N → Space) → ℝ) : Particles N :=
  { S with potential := fun x => S.potential x + V x }

/-- The energy levels, by the min-max principle. They are counted from 0, with multiplicity. -/
noncomputable def Particles.level {N : ℕ} (S : Particles N) (k : ℕ) : ℝ :=
  sInf {E | ∃ ψ : Fin (k + 1) → (Fin N → Space) → ℝ, ∀ c : Fin (k + 1) → ℝ, ∑ a, c a ^ 2 = 1 →
    S.IsState (∑ a, c a • ψ a) ∧ S.energy (∑ a, c a • ψ a) ≤ E}

noncomputable def mean {N : ℕ} (f ψ : (Fin N → Space) → ℝ) : ℝ :=
  ∫ x, f x * ψ x ^ 2

/-- The value of `A` in the ground state, or its least value if there are several: the lower limit of
`A ψ` as the energy of `ψ` tends to the lowest. -/
noncomputable def Particles.groundValue {N : ℕ} (S : Particles N) (A : ((Fin N → Space) → ℝ) → ℝ) : ℝ :=
  sSup {a | ∃ ε > 0, ∀ ψ, S.IsState ψ → S.energy ψ ≤ S.groundEnergy + ε → a ≤ A ψ}

/-- Fock's condition that the spin can't be raised. With `Pauli up`, it makes the total spin exactly `up - N / 2`. -/
def PureSpin {N : ℕ} (up : ℕ) (ψ : (Fin N → Space) → ℝ) : Prop :=
  ∀ j : Fin N, up ≤ j.val → ∀ x, ψ x = ∑ i : Fin N with i.val < up, ψ (x ∘ Equiv.swap i j)

noncomputable def nuclei : List (ℝ × Space) :=
  [(4, !₂[-0.036, -0.515, 1.228]), (3, !₂[0.053, -0.007, -3.835]), (1, !₂[0.006, -0.064, 3.542]),
   (1, !₂[-0.189, 1.205, -0.72]), (1, !₂[0.166, 0.939, 3.773])]

noncomputable def reference : Particles 9 :=
  (molecule 9 5 nuclei).restrict fun ψ =>
    PureSpin 5 ψ

noncomputable def states : Particles 9 :=
  (molecule 9 6 nuclei).restrict fun ψ =>
    PureSpin 6 ψ

noncomputable def quantity : ℝ :=
  states.groundEnergy - reference.groundEnergy

def Claim (bound : ℝ) : Prop :=
  bound ≤ quantity
```

## Numerical facts

These assertions were checked in ball arithmetic. The proof assumes them, as the proposition `Facts` about exact real numbers, with their definitions in the namespace `Numerics`. A body of `...` stands for an array in the certificate.

```python
bits = 128
def gp(i0: Nat, i1: Nat) -> Real: ...
def gs(i0: Nat) -> Real: ...
def gm(i0: Nat) -> Real: ...
def go(i0: Nat) -> Nat: ...
def ix(i0: Nat) -> Nat: ...
def wv(i0: Nat) -> Real: ...
def eps(i0: Nat) -> Real: ...
def cA(i0: Nat) -> Real: ...
def cc() -> Real: ...
def de() -> Real: ...
def gr(i0: Nat, i1: Nat) -> Real: ...
def wm(i0: Nat) -> Real: ...
def ws(i0: Nat) -> Real: ...
def wc() -> Real: ...
def q0() -> Real: ...
def rho(i0: Nat, i1: Nat) -> Real: ...
def rs(i0: Nat) -> Real: ...
def zp(i0: Nat, i1: Nat) -> Real: ...
def cx(i0: Nat, i1: Nat) -> Nat: ...
def pa(i0: Nat) -> Real: ...
def qm(i0: Nat) -> Real: ...
def qs(i0: Nat) -> Real: ...
def XX(i0: Nat, i1: Nat) -> Real: ...
def Si(i0: Nat, i1: Nat) -> Real: ...
def C0(i0: Nat, i1: Nat, i2: Nat) -> Real: ...
def cp(i0: Nat, i1: Nat) -> Real: ...
def cf(i0: Nat, i1: Nat) -> Real: ...
def cU(i0: Nat) -> Real: ...
def cu(i0: Nat, i1: Nat, i2: Nat) -> Real: ...
def cl(i0: Nat, i1: Nat) -> Real: ...
def cm(i0: Nat) -> Real: ...
def PP(i0: Nat, i1: Nat, i2: Nat) -> Real: ...
def RR(i0: Nat, i1: Nat, i2: Nat, i3: Nat) -> Real: ...
def ZZ(i0: Nat, i1: Nat, i2: Nat, i3: Nat) -> Real: ...
def aa(i0: Nat, i1: Nat, i2: Nat) -> Real: ...
def la(i0: Nat, i1: Nat) -> Real: ...
def pu(i0: Nat) -> Nat: ...
def qu(i0: Nat) -> Nat: ...
def ui(i0: Nat, i1: Nat) -> Nat: ...
def oo(i0: Nat, i1: Nat, i2: Nat) -> Real: ...
def et(i0: Nat) -> Real: ...
def gk(s: Real, d: Real) -> Real:
    return exp(-d/s)/sqrt(pi*s)**3
def ov(x: Real, y: Real, z: Real, s: Real, m: Real, X: Real, Y: Real, Z: Real, S: Real, M: Real) -> Real:
    return m*M*gk(s+S,((x-X)**2+(y-Y)**2+(z-Z)**2))
def t1(x: Real, y: Real, z: Real, s: Real, m: Real, X: Real, Y: Real, Z: Real, S: Real, M: Real) -> Real:
    return ov(x,y,z,s,m,X,Y,Z,S,M)*(3/(s+S)-2*((x-X)**2+(y-Y)**2+(z-Z)**2)/(s+S)**2)
def t2(x: Real, y: Real, z: Real, s: Real, m: Real, X: Real, Y: Real, Z: Real, S: Real, M: Real) -> Real:
    return ov(x,y,z,s,m,X,Y,Z,S,M)*(15/(s+S)**2-20*((x-X)**2+(y-Y)**2+(z-Z)**2)/(s+S)**3+4*((x-X)**2+(y-Y)**2+(z-Z)**2)**2/(s+S)**4)
def cb(x: Real, y: Real, z: Real, s: Real, m: Real, X: Real, Y: Real, Z: Real, S: Real, M: Real) -> Real:
    return m*M*(2/sqrt(pi*(s+S))*boys(0,((x-X)**2+(y-Y)**2+(z-Z)**2)/(s+S)))
def mux(x: Real, y: Real, z: Real, s: Real, m: Real, X: Real, Y: Real, Z: Real, S: Real, M: Real) -> Real:
    return (S*x+s*X)/(s+S)
def muy(x: Real, y: Real, z: Real, s: Real, m: Real, X: Real, Y: Real, Z: Real, S: Real, M: Real) -> Real:
    return (S*y+s*Y)/(s+S)
def muz(x: Real, y: Real, z: Real, s: Real, m: Real, X: Real, Y: Real, Z: Real, S: Real, M: Real) -> Real:
    return (S*z+s*Z)/(s+S)
def mus(x: Real, y: Real, z: Real, s: Real, m: Real, X: Real, Y: Real, Z: Real, S: Real, M: Real) -> Real:
    return s*S/(s+S)
def mum(x: Real, y: Real, z: Real, s: Real, m: Real, X: Real, Y: Real, Z: Real, S: Real, M: Real) -> Real:
    return ov(x,y,z,s,m,X,Y,Z,S,M)
@table(5,3)
def nuc(A: Nat, k: Nat) -> Real:
    return ((-0.036 if k==0 else -0.515 if k==1 else 1.228) if A==0 else (0.053 if k==0 else -0.007 if k==1 else -3.835) if A==1 else (0.006 if k==0 else -0.064 if k==1 else 3.542) if A==2 else (-0.189 if k==0 else 1.205 if k==1 else -0.72) if A==3 else (0.166 if k==0 else 0.939 if k==1 else 3.773))
def nz(A: Nat) -> Real:
    return 4 if A==0 else 3 if A==1 else 1
def gc(p: Nat, k: Nat) -> Real:
    return nuc(go(p),k) if go(p)<5 else gp(p,k)
@table(748,748)
def GGx(p: Nat, q: Nat) -> Real:
    return mux(gc(p,0),gc(p,1),gc(p,2),gs(p),gm(p),gc(q,0),gc(q,1),gc(q,2),gs(q),gm(q))
@table(748,748)
def GGy(p: Nat, q: Nat) -> Real:
    return muy(gc(p,0),gc(p,1),gc(p,2),gs(p),gm(p),gc(q,0),gc(q,1),gc(q,2),gs(q),gm(q))
@table(748,748)
def GGz(p: Nat, q: Nat) -> Real:
    return muz(gc(p,0),gc(p,1),gc(p,2),gs(p),gm(p),gc(q,0),gc(q,1),gc(q,2),gs(q),gm(q))
@table(748,748)
def GGs(p: Nat, q: Nat) -> Real:
    return mus(gc(p,0),gc(p,1),gc(p,2),gs(p),gm(p),gc(q,0),gc(q,1),gc(q,2),gs(q),gm(q))
@table(748,748)
def GGm(p: Nat, q: Nat) -> Real:
    return mum(gc(p,0),gc(p,1),gc(p,2),gs(p),gm(p),gc(q,0),gc(q,1),gc(q,2),gs(q),gm(q))
@table(81,81)
def WWx(i: Nat, j: Nat) -> Real:
    return mux(gc(ix(i),0),gc(ix(i),1),gc(ix(i),2),gs(ix(i)),wv(i),gc(ix(j),0),gc(ix(j),1),gc(ix(j),2),gs(ix(j)),wv(j))
@table(81,81)
def WWy(i: Nat, j: Nat) -> Real:
    return muy(gc(ix(i),0),gc(ix(i),1),gc(ix(i),2),gs(ix(i)),wv(i),gc(ix(j),0),gc(ix(j),1),gc(ix(j),2),gs(ix(j)),wv(j))
@table(81,81)
def WWz(i: Nat, j: Nat) -> Real:
    return muz(gc(ix(i),0),gc(ix(i),1),gc(ix(i),2),gs(ix(i)),wv(i),gc(ix(j),0),gc(ix(j),1),gc(ix(j),2),gs(ix(j)),wv(j))
@table(81,81)
def WWs(i: Nat, j: Nat) -> Real:
    return mus(gc(ix(i),0),gc(ix(i),1),gc(ix(i),2),gs(ix(i)),wv(i),gc(ix(j),0),gc(ix(j),1),gc(ix(j),2),gs(ix(j)),wv(j))
@table(81,81)
def WWm(i: Nat, j: Nat) -> Real:
    return mum(gc(ix(i),0),gc(ix(i),1),gc(ix(i),2),gs(ix(i)),wv(i),gc(ix(j),0),gc(ix(j),1),gc(ix(j),2),gs(ix(j)),wv(j))
@table(81,748)
def WGx(j: Nat, p: Nat) -> Real:
    return mux(gc(ix(j),0),gc(ix(j),1),gc(ix(j),2),gs(ix(j)),wv(j),gc(p,0),gc(p,1),gc(p,2),gs(p),gm(p))
@table(81,748)
def WGy(j: Nat, p: Nat) -> Real:
    return muy(gc(ix(j),0),gc(ix(j),1),gc(ix(j),2),gs(ix(j)),wv(j),gc(p,0),gc(p,1),gc(p,2),gs(p),gm(p))
@table(81,748)
def WGz(j: Nat, p: Nat) -> Real:
    return muz(gc(ix(j),0),gc(ix(j),1),gc(ix(j),2),gs(ix(j)),wv(j),gc(p,0),gc(p,1),gc(p,2),gs(p),gm(p))
@table(81,748)
def WGs(j: Nat, p: Nat) -> Real:
    return mus(gc(ix(j),0),gc(ix(j),1),gc(ix(j),2),gs(ix(j)),wv(j),gc(p,0),gc(p,1),gc(p,2),gs(p),gm(p))
@table(81,748)
def WGm(j: Nat, p: Nat) -> Real:
    return mum(gc(ix(j),0),gc(ix(j),1),gc(ix(j),2),gs(ix(j)),wv(j),gc(p,0),gc(p,1),gc(p,2),gs(p),gm(p))
@table(52,4,52,4)
def VVx(s: Nat, a: Nat, r: Nat, b: Nat) -> Real:
    return mux(zp(s,0),zp(s,1),zp(s,2),ws(a),wm(a),zp(r,0),zp(r,1),zp(r,2),ws(b),wm(b))
@table(52,4,52,4)
def VVy(s: Nat, a: Nat, r: Nat, b: Nat) -> Real:
    return muy(zp(s,0),zp(s,1),zp(s,2),ws(a),wm(a),zp(r,0),zp(r,1),zp(r,2),ws(b),wm(b))
@table(52,4,52,4)
def VVz(s: Nat, a: Nat, r: Nat, b: Nat) -> Real:
    return muz(zp(s,0),zp(s,1),zp(s,2),ws(a),wm(a),zp(r,0),zp(r,1),zp(r,2),ws(b),wm(b))
@table(52,4,52,4)
def VVs(s: Nat, a: Nat, r: Nat, b: Nat) -> Real:
    return mus(zp(s,0),zp(s,1),zp(s,2),ws(a),wm(a),zp(r,0),zp(r,1),zp(r,2),ws(b),wm(b))
@table(52,4,52,4)
def VVm(s: Nat, a: Nat, r: Nat, b: Nat) -> Real:
    return mum(zp(s,0),zp(s,1),zp(s,2),ws(a),wm(a),zp(r,0),zp(r,1),zp(r,2),ws(b),wm(b))
assert all((gs(p)>0) for p in range(748))
assert all((gs(ix(j))>0 and gm(ix(j))>0 and pa(j)>=0 and (ix(j)<748 or pa(j)<=0)) for j in range(276))
assert all((go(ix(j))<5) for j in range(81))
assert all((ws(a)>0 and wm(a)>0 and rs(a)>=0) for a in range(4))
assert all((qs(a)>0) for a in range(7))
assert all((eps(A)>=0) for A in range(5))
assert de()>0
assert all((et(t)>0) for t in range(4))
assert all((la(s,k)>0) for s in range(2) for k in range(52))
assert all((cx(A,p)<748) for A in range(2) for p in range(43))
assert all((pu(ui(p,q))==max(p,q) and qu(ui(p,q))==min(p,q)) for p in range(106) for q in range(106))
@table(748,748)
def SS(p: Nat, q: Nat) -> Real:
    return ov(gc(p,0),gc(p,1),gc(p,2),gs(p),gm(p),gc(q,0),gc(q,1),gc(q,2),gs(q),gm(q))
def wk(s: Real, d: Real) -> Real:
    return sum((wm(a)*gk(ws(a)+s,d)) for a in range(4))
@table(52,52)
def JJ(s: Nat, r: Nat) -> Real:
    return wk(0,sum(((zp(s,k)-zp(r,k))**2) for k in range(3)))
assert all((psd(52,lambda k,l:(1 if k==l else 0)-sum((aa(t,s,k)*JJ(s,r)*aa(t,r,l)) for s in range(52) for r in range(52)))) for t in range(2))
assert all((psd(52,lambda k,l:(1/(2+la(t,k)+1/la(t,k)) if k==l else 0)-sum((ZZ(2*t+s,i,a,k)*ZZ(2*t+s,i,a,l)) for s in range(2) for i in range(6) for a in range(52)))) for t in range(2))
rJ = sum((rho(A,a)*rho(B,b)*wk(rs(a)+rs(b),sum(((nuc(A,k)-nuc(B,k))**2) for k in range(3)))) for A in range(5) for a in range(4) for B in range(5) for b in range(4))
@table(1060002)
def rr(i: Nat) -> Real:
    return 0 if i==0 else 0.000005*exp(real(i)*0.000018)
def iv(i: Nat) -> Real:
    return 1/rr(i) if i<=1060000 else 0
def lo(m: Real, s: Real, i: Nat) -> Real:
    return m*(gk(s,rr(i)**2) if m<0 else gk(s,rr(i+1)**2) if i<1060000 else 0)
def Rl(i: Nat) -> Real:
    return iv(i+1)-wc()+sum((lo(-wm(a),ws(a),i)) for a in range(4))
assert all((Rl(i)>0 and Rl(i)*(q0()+sum((lo(qm(a),qs(a),i)) for a in range(7)))>=1) for i in range(1060001))
assert all((eps(A)*iv(1)>=nz(A)) for A in range(5))
assert all((eps(A)*iv(i+1)**2-nz(A)*iv(max(i,1))+cA(A)+sum((lo(rho(A,b)*wm(a),ws(a)+rs(b),i)) for b in range(4) for a in range(4))+sum((lo(-wv(j),gs(ix(j)),i) if go(ix(j))==A else 0) for j in range(81))>=0) for i in range(1060001) for A in range(5))
tk = 1-8*sum((eps(A)) for A in range(5))
def co(t: Nat, j: Nat) -> Real:
    return (wv(j) if j<81 else 0)+pa(j) if t==0 else -(pa(j)*gs(ix(j))/2)
def g1(s: Real, x: Real) -> Real:
    return exp(-x**2/s)/sqrt(pi*s)
def en(m: Real, s: Real, c: Real, k: Nat, a: Nat, b: Nat) -> Real:
    return g1(s,max(0,max(0 if a==0 else gr(k,a)-c,c-gr(k,b) if b<4096 else 0))) if m<0 else min(g1(s,gr(k,a)-c),g1(s,gr(k,b)-c)) if a>0 and b<4096 else 0
@table(13)
def wd(l: Nat) -> Nat:
    return 2**l
@table(2,13,3,4096,276)
def tb(t: Nat, l: Nat, k: Nat, i: Nat, j: Nat) -> Real:
    return (co(t,j) if k==0 else 1)*en(co(t,j),gs(ix(j)),gc(ix(j),k),k,i*wd(l),(i+1)*wd(l)) if i*wd(l)<4096 else 0
def cell(t: Nat, l: Nat, a: Nat, b: Nat, c: Nat) -> Real:
    return (cc() if t==0 else tk/2)+sum((tb(t,l,0,a,j)*tb(t,l,1,b,j)*tb(t,l,2,c,j)) for j in range(276))
def bad(t: Nat, l: Nat, a: Nat, b: Nat, c: Nat) -> Nat:
    return 0 if cell(t,l,a,b,c)>=0 else 1 if l==0 else sum((bad(t,l-1,2*a+i,2*b+j,2*c+k)) for i in range(2) for j in range(2) for k in range(2))
assert all((bad(t,7,a,b,c)==0) for a in range(32) for b in range(32) for c in range(32) for t in range(2))
@table(2,43,43)
def FF(A: Nat, p: Nat, q: Nat) -> Real:
    return cU(A)*(cp(A,p)*cp(A,q))+cf(A,p)*cp(A,q)+cp(A,p)*cf(A,q)+sum((cu(A,k,p)*cu(A,k,q)) for k in range(28))
def qq(x: Real, y: Real, z: Real, s: Real, m: Real, X: Real, Y: Real, Z: Real, S: Real, M: Real) -> Real:
    return m*M*(q0()+sum((qm(a)*gk(qs(a)+s+S,((x-X)**2+(y-Y)**2+(z-Z)**2))) for a in range(7)))
def Ga(A: Nat, B: Nat) -> Real:
    return sum((FF(A,p,q)*FF(B,r,s)*qq(GGx(cx(A,p),cx(B,r)),GGy(cx(A,p),cx(B,r)),GGz(cx(A,p),cx(B,r)),GGs(cx(A,p),cx(B,r)),GGm(cx(A,p),cx(B,r)),GGx(cx(A,q),cx(B,s)),GGy(cx(A,q),cx(B,s)),GGz(cx(A,q),cx(B,s)),GGs(cx(A,q),cx(B,s)),GGm(cx(A,q),cx(B,s)))) for p in range(43) for q in range(43) for r in range(43) for s in range(43))
Gx = (abs(Ga(0,1))+abs(Ga(1,0)))/2
@table(2)
def ka(A: Nat) -> Real:
    return 2*cU(A)-(Ga(A,A)+Gx)
@table(2,28)
def un(A: Nat, k: Nat) -> Real:
    return sum((cu(A,k,p)*SS(cx(A,p),cx(A,q))*cu(A,k,q)) for p in range(43) for q in range(43))
assert all((ka(A)>=0 and cm(A)>0 and all((cl(A,k)>0) for k in range(28)) and sum((cp(A,p)*SS(cx(A,p),cx(A,q))*cp(A,q)) for p in range(43) for q in range(43))<=1) for A in range(2))
@table(2,43,43)
def MC(A: Nat, p: Nat, q: Nat) -> Real:
    return (3/2*ka(A)+1/cm(A))*(cp(A,p)*cp(A,q))+2*(cf(A,p)*cp(A,q))-cm(A)*(cf(A,p)*cf(A,q))-1/2*sum((cl(A,k)*(cu(A,k,p)*cu(A,k,q))+un(A,k)/cl(A,k)*(cp(A,p)*cp(A,q))) for k in range(28))
@table(4,6,52,106)
def uu(t: Nat, i: Nat, k: Nat, p: Nat) -> Real:
    return sum((ZZ(t,i,l,k)*RR(t,i,l,p)) for l in range(52))
@table(4,6,6)
def Pn(t: Nat, i: Nat, j: Nat) -> Real:
    return sum((PP(t,i,p)*SS(p,q)*PP(t,j,q)) for p in range(106) for q in range(106))
@table(4,52,6,6)
def Un(t: Nat, k: Nat, i: Nat, j: Nat) -> Real:
    return sum((uu(t,i,k,p)*SS(p,q)*uu(t,j,k,q)) for p in range(106) for q in range(106))
@table(4,106,106)
def MB(t: Nat, p: Nat, q: Nat) -> Real:
    return sum((Pn(t,i,i)*(RR(t,i,l,p)*RR(t,i,l,q))) for i in range(6) for l in range(52))+sum(((1+1/la(t//2,k))*sum((Un(t,k,i,j)*(PP(t,i,p)*PP(t,j,q))-Pn(t,i,j)*(uu(t,i,k,p)*uu(t,j,k,q))) for i in range(6) for j in range(6))) for k in range(52))
@table(748,748)
def HH(p: Nat, q: Nat) -> Real:
    return tk*t1(gc(p,0),gc(p,1),gc(p,2),gs(p),gm(p),gc(q,0),gc(q,1),gc(q,2),gs(q),gm(q))+sum((ov(gc(p,0),gc(p,1),gc(p,2),gs(p),gm(p),WGx(j,q),WGy(j,q),WGz(j,q),WGs(j,q),WGm(j,q))) for j in range(81))
@table(748,748)
def TV(p: Nat, q: Nat) -> Real:
    return sum((t1(WGx(j,p),WGy(j,p),WGz(j,p),WGs(j,p),WGm(j,p),gc(q,0),gc(q,1),gc(q,2),gs(q),gm(q))) for j in range(81))
def v2(x: Real, y: Real, z: Real, s: Real, m: Real) -> Real:
    return sum((ov(x,y,z,s,m,WWx(i,i),WWy(i,i),WWz(i,i),WWs(i,i),WWm(i,i))+2*sum((ov(x,y,z,s,m,WWx(i,j),WWy(i,j),WWz(i,j),WWs(i,j),WWm(i,j))) for j in range(i))) for i in range(81))
@table(748,748)
def V2(p: Nat, q: Nat) -> Real:
    return v2(GGx(p,q),GGy(p,q),GGz(p,q),GGs(p,q),GGm(p,q)) if q<=p else 0
@table(748,748)
def H2(p: Nat, q: Nat) -> Real:
    return tk*tk*t2(gc(p,0),gc(p,1),gc(p,2),gs(p),gm(p),gc(q,0),gc(q,1),gc(q,2),gs(q),gm(q))+tk*(TV(p,q)+TV(q,p))+V2(max(p,q),min(p,q))
@table(748,748)
def HX(p: Nat, q: Nat) -> Real:
    return sum((HH(p,r)*XX(r,q)) for r in range(748))
@table(748,748)
def H2X(p: Nat, q: Nat) -> Real:
    return sum((H2(p,r)*XX(r,q)) for r in range(748))
@table(276,748)
def EE(j: Nat, q: Nat) -> Real:
    return (1 if ix(j)==q else 0)-sum((SS(ix(j),r)*XX(r,q)) for r in range(748)) if ix(j)<748 else 0
@table(748,748)
def SX(p: Nat, q: Nat) -> Real:
    return sum((SS(p,r)*XX(r,q)) for r in range(748))
@table(748,748)
def Ta(p: Nat, q: Nat) -> Real:
    return de()*Si(p,q)+sum((Si(p,r)*HX(r,q)) for r in range(748))
@table(748,748)
def Ua(p: Nat, q: Nat) -> Real:
    return sum((SS(p,r)*Ta(r,q)) for r in range(748))-2*HX(p,q)
@table(748,748)
def Ya(p: Nat, q: Nat) -> Real:
    return H2X(p,q)/de()+HX(p,q)+cc()*SX(p,q)
@table(276)
def fw(j: Nat) -> Real:
    return pa(j)/gm(ix(j))**2
@table(748,748)
def La(p: Nat, q: Nat) -> Real:
    return 2*Ta(p,q)-1/de()*sum((Ta(r,p)*Ua(r,q)) for r in range(748))+2*cc()*XX(p,q)-sum((XX(r,p)*Ya(r,q)) for r in range(748))-sum((fw(j)*(EE(j,p)*EE(j,q))) for j in range(276))
@table(4,6,52,106)
def us(t: Nat, i: Nat, s: Nat, p: Nat) -> Real:
    return sum((aa(t//2,s,k)*uu(t,i,k,p)) for k in range(52))
@table(748,52,106)
def Cv(x: Nat, s: Nat, p: Nat) -> Real:
    return sum((ov(GGx(x,p),GGy(x,p),GGz(x,p),GGs(x,p),GGm(x,p),zp(s,0),zp(s,1),zp(s,2),ws(a),wm(a))) for a in range(4))
@table(52,52,5671)
def Gt(s: Nat, r: Nat, u: Nat) -> Real:
    return sum((ov(GGx(pu(u),qu(u)),GGy(pu(u),qu(u)),GGz(pu(u),qu(u)),GGs(pu(u),qu(u)),GGm(pu(u),qu(u)),VVx(s,a,r,b),VVy(s,a,r,b),VVz(s,a,r,b),VVs(s,a,r,b),VVm(s,a,r,b))) for a in range(4) for b in range(4)) if r<=s else 0
def Gv(s: Nat, p: Nat, r: Nat, q: Nat) -> Real:
    return Gt(max(s,r),min(s,r),ui(p,q))
@table(4,748,6)
def C1(t: Nat, x: Nat, i: Nat) -> Real:
    return sum((us(t,i,s,p)*Cv(x,s,p)) for s in range(52) for p in range(106))
@table(4,748,6,52)
def C2(t: Nat, x: Nat, i: Nat, s: Nat) -> Real:
    return sum((PP(t,i,p)*Cv(x,s,p)) for p in range(106))
@table(4,748,748)
def Cz(t: Nat, x: Nat, q: Nat) -> Real:
    return 1/2*sum((PP(t,i,q)*C1(t,x,i)-sum((us(t,i,s,q)*C2(t,x,i,s)) for s in range(52))) for i in range(6)) if q<106 else 0
@table(4,52,106,6)
def D1(t: Nat, r: Nat, x: Nat, i: Nat) -> Real:
    return sum((us(t,i,s,p)*Gv(r,x,s,p)) for s in range(52) for p in range(106))
@table(4,52,106,6,52)
def D2(t: Nat, r: Nat, x: Nat, i: Nat, s: Nat) -> Real:
    return sum((PP(t,i,p)*Gv(r,x,s,p)) for p in range(106))
@table(4,52,106,106)
def Dz(t: Nat, r: Nat, x: Nat, q: Nat) -> Real:
    return 1/2*sum((PP(t,i,q)*D1(t,r,x,i)-sum((us(t,i,s,q)*D2(t,r,x,i,s)) for s in range(52))) for i in range(6))
@table(4,106,6)
def E1(t: Nat, x: Nat, i: Nat) -> Real:
    return sum((us(t,i,s,p)*Dz(t,s,p,x)) for s in range(52) for p in range(106))
@table(4,106,6,52)
def E2(t: Nat, x: Nat, i: Nat, s: Nat) -> Real:
    return sum((PP(t,i,p)*Dz(t,s,p,x)) for p in range(106))
def Ez(t: Nat, x: Nat, q: Nat) -> Real:
    return 1/2*sum((PP(t,i,q)*E1(t,x,i)-sum((us(t,i,s,q)*E2(t,x,i,s)) for s in range(52))) for i in range(6)) if x<106 and q<106 else 0
@table(4,748,748)
def Tb(t: Nat, p: Nat, q: Nat) -> Real:
    return et(t)*Si(p,q)+(sum((Si(p,r)*Cz(t,r,q)) for r in range(748)) if q<106 else 0)
@table(4,748,748)
def Ub(t: Nat, p: Nat, q: Nat) -> Real:
    return sum((SS(p,r)*Tb(t,r,q)) for r in range(748))-2*Cz(t,p,q)
def Lb(t: Nat, p: Nat, q: Nat) -> Real:
    return 2*Tb(t,p,q)-1/et(t)*sum((Tb(t,r,p)*Ub(t,r,q)) for r in range(748))-1/et(t)*Ez(t,p,q)
@table(4,748,748)
def LL(t: Nat, p: Nat, q: Nat) -> Real:
    return La(p,q)+Lb(t,p,q)-1/2*sum((sum((MB(t,a,b) if b==q else 0) for b in range(106)) if a==p else 0) for a in range(106))+sum((sum((MC(A,a,b) if cx(A,b)==q else 0) for b in range(43)) if cx(A,a)==p else 0) for A in range(2) for a in range(43))+sum((oo(t,k,p)*oo(t,k,q)) for k in range(60))
assert all((psd(748,lambda p,q:LL(t,p,q))) for t in range(4))
@table(4,60)
def on(t: Nat, k: Nat) -> Real:
    return sum((oo(t,k,p)*SS(p,q)*oo(t,k,q)) for p in range(748) for q in range(748))
def sh(t: Nat) -> Real:
    return cc()+de()+sum((cA(A)) for A in range(5))+et(t)
def low(s: Nat) -> Real:
    return -9/2*wk(0,0)+36*wc()-rJ/2-sum((2*ka(A)+2/cm(A)) for A in range(2))-real(5+s)*sh(2*s)-real(4-s)*sh(2*s+1)-sum((on(2*s,k)) for k in range(60))-sum((on(2*s+1,k)) for k in range(60))
@table(2,7,6,106)
def GS(s: Nat, k: Nat, i: Nat, p: Nat) -> Real:
    return C0(s,i,p) if k==0 else GS(s,k-1,i,p) if i<k else GS(s,k-1,i,p)-sum((GS(s,k-1,i,a)*SS(a,b)*GS(s,k-1,k-1,b)) for a in range(106) for b in range(106))/sum((GS(s,k-1,k-1,a)*SS(a,b)*GS(s,k-1,k-1,b)) for a in range(106) for b in range(106))*GS(s,k-1,k-1,p)
@table(2,6)
def Gn(s: Nat, i: Nat) -> Real:
    return sum((GS(s,6,i,a)*SS(a,b)*GS(s,6,i,b)) for a in range(106) for b in range(106))
assert all((Gn(s,i)>0) for s in range(2) for i in range(6))
def oc(s: Nat, i: Nat) -> Nat:
    return i if i<5+s else i-(5+s)
def CO(s: Nat, i: Nat, p: Nat) -> Real:
    return 1/sqrt(Gn(s,i))*GS(s,6,i,p)
@table(2,2,106,106)
def DM(s: Nat, t: Nat, p: Nat, q: Nat) -> Real:
    return sum((CO(s,oc(s,i),p)*CO(s,oc(s,i),q) if (0 if i<5+s else 1)==t else 0) for i in range(9))
@table(2,106,106)
def DT(s: Nat, p: Nat, q: Nat) -> Real:
    return sum((CO(s,oc(s,i),p)*CO(s,oc(s,i),q)) for i in range(9))
@table(5671,5671)
def ER(u: Nat, v: Nat) -> Real:
    return cb(GGx(pu(u),qu(u)),GGy(pu(u),qu(u)),GGz(pu(u),qu(u)),GGs(pu(u),qu(u)),GGm(pu(u),qu(u)),GGx(pu(v),qu(v)),GGy(pu(v),qu(v)),GGz(pu(v),qu(v)),GGs(pu(v),qu(v)),GGm(pu(v),qu(v))) if v<=u else 0
def er(u: Nat, v: Nat) -> Real:
    return ER(max(u,v),min(u,v))
def upp(s: Nat) -> Real:
    return sum((DT(s,p,q)*(t1(gc(p,0),gc(p,1),gc(p,2),gs(p),gm(p),gc(q,0),gc(q,1),gc(q,2),gs(q),gm(q))-sum((cb(GGx(p,q),GGy(p,q),GGz(p,q),GGs(p,q),GGm(p,q),nuc(A,0),nuc(A,1),nuc(A,2),0,nz(A))) for A in range(5)))) for p in range(106) for q in range(106))+1/2*sum(((DT(s,p,q)*DT(s,a,b)-sum((DM(s,t,p,b)*DM(s,t,q,a)) for t in range(2)))*er(ui(p,q),ui(a,b))) for p in range(106) for q in range(106) for a in range(106) for b in range(106))
@table(2)
def lw(s: Nat) -> Real:
    return show(low(s))
@table(2)
def up(s: Nat) -> Real:
    return show(upp(s))
assert lw(1)-up(0)>=-49.805 and up(1)-lw(0)<135.113
```

The certificate's arrays, by value or by size: gp: 793 × 3; gs: 793; gm: 793; go: 793; ix: 276; wv: 81; eps = [6.000000000000001e-05, 5e-05, 4e-05, 4e-05, 4e-05]; cA = [0.03, 0.024, 0.012, 0.012, 0.012]; cc = 0.1; de = 0.1; gr: 3 × 4097; wm = [13.9454199020459, 65.49438592869235, 386.2938924024425, 10601.856338411344]; ws = [2.865885551730802, 13.687904766474619, 69.03312127747262, 823.3526770122882]; wc = -0.0005029322922197156; q0 = 2088.088157011218; rho: 5 × 4; rs = [0.0, 1.0, 3.0, 8.0]; zp: 52 × 3; cx: 2 × 43; pa: 276; qm: 7; qs = [5.0, 2.5, 0.8695652173913044, 0.35714285714285715, 0.2222222222222222, 0.1, 0.025]; XX: 748 × 748; Si: 748 × 748; C0: 2 × 6 × 106; cp: 2 × 43; cf: 2 × 43; cU = [1.140716134130853, 0.6576682882942266]; cu: 2 × 28 × 43; cl: 2 × 28; cm = [4.169561920728758, 4.370442933465549]; PP: 4 × 6 × 106; RR: 4 × 6 × 52 × 106; ZZ: 4 × 6 × 52 × 52; aa: 2 × 52 × 52; la: 2 × 52; pu: 5671; qu: 5671; ui: 106 × 106; oo: 4 × 60 × 748; et = [0.3, 0.3, 0.3, 0.3].

The calls to `show` printed:

```text
[-36.17229217455970472820175 +/- 1.97e-25]
[-36.26472776688602915146109 +/- 2.58e-24]
[-33.53594867592604270218939 +/- 1.03e-24]
[-33.28855316171384253648132 +/- 9.38e-22]
```

## Proof

Comments that start with `-->` or `/->` are Lean's own output: what is new in the first goal and its hypotheses before the next tactic, apart from very long entries. In them, … is a subterm that hasn't changed since that goal or hypothesis was last shown.

```lean
noncomputable section open MeasureTheory Finset Real set_option maxHeartbeats 1000000 
section
section
variable {α β : Type} [MeasureSpace α] [MeasureSpace β]
def HI (f : α → ℝ) (v : ℝ) : Prop := Integrable f ∧ ∫ x, f x = v
namespace HI
variable {f g : α → ℝ} {a b : ℝ}
lemma add (h : HI f a) (k : HI g b) : HI (fun x => f x+g x) (a+b) := ⟨h.1.add k.1, by rw [integral_add h.1 k.1,h.2,k.2]⟩
lemma sub (h : HI f a) (k : HI g b) : HI (fun x => f x-g x) (a-b) := ⟨h.1.sub k.1, by rw [integral_sub h.1 k.1,h.2,k.2]⟩
lemma mul (c : ℝ) (h : HI f a) : HI (fun x => c*f x) (c*a) := ⟨h.1.const_mul c, by rw [integral_const_mul,h.2]⟩
lemma sum {ι : Type} {s : Finset ι} {f : ι → α → ℝ} {a : ι → ℝ} (h : ∀ i ∈ s, HI (f i) (a i)) : HI (fun x => ∑ i ∈ s, f i x) (∑ i ∈ s, a i) := …  -- left out, as it's much like another proof
lemma cg (h : HI f a) (e : ∀ x, f x=g x) (k : a=b) : HI g b := by rwa [← funext e,← k]
lemma le (h : HI f a) (k : HI g b) (e : ∀ x, f x≤g x) : a≤b := by rw [← h.2,← k.2]; exact integral_mono h.1 k.1 e
lemma of (h : Integrable f) : HI f (∫ x, f x) := ⟨h,rfl⟩
lemma comp (h : HI f a) {T : β → α} (m : MeasurePreserving T) : HI (fun x => f (T x)) a :=
  ⟨m.integrable_comp_of_integrable h.1, by rw [← integral_map m.aemeasurable (by rw [m.map_eq]; exact h.1.1),m.map_eq,h.2]⟩
lemma prod [SFinite (volume : Measure α)] [SFinite (volume : Measure β)] {g : β → ℝ} (h : HI f a) (k : HI g b) : HI (fun x : α×β => f x.1*g x.2) (a*b) :=
  ⟨h.1.mul_prod k.1, by rw [← h.2,← k.2]; exact integral_prod_mul f g⟩
end HI
end
section
variable {α β : Type} [MeasurableSpace α] [MeasurableSpace β]
def BM (f : α → ℝ) : Prop := Measurable f ∧ ∃ C, ∀ x, ‖f x‖≤C
namespace BM
variable {f g : α → ℝ}
lemma const (c : ℝ) : BM fun _ : α => c := ⟨measurable_const,_,fun _ => le_rfl⟩
lemma add : BM f → BM g → BM fun x => f x+g x := fun ⟨a,_,b⟩ ⟨c,_,d⟩ => ⟨a.add c,_,fun x => norm_add_le_of_le (b x) (d x)⟩
lemma sub : BM f → BM g → BM fun x => f x-g x := fun ⟨a,_,b⟩ ⟨c,_,d⟩ => ⟨a.sub c,_,fun x => norm_sub_le_of_le (b x) (d x)⟩
lemma mul : BM f → BM g → BM fun x => f x*g x := fun ⟨a,_,b⟩ ⟨c,_,d⟩ => ⟨a.mul c,_,fun x => norm_mul_le_of_le (b x) (d x)⟩
lemma sq (h : BM f) : BM fun x => f x^2 := by simpa only [pow_two] using h.mul h
lemma comp (h : BM f) {T : β → α} (m : Measurable T) : BM fun x => f (T x) := ⟨h.1.comp m,h.2.imp fun _ k _ => k _⟩
lemma sum {ι : Type} {s : Finset ι} {f : ι → α → ℝ} (h : ∀ i ∈ s, BM (f i)) : BM fun x => ∑ i ∈ s, f i x := by
  rw [← Finset.sum_fn]; exact sum_induction _ BM (fun _ _ => add) (const 0) h
lemma im {μ : Measure α} (h : BM f) (k : Integrable g μ) : Integrable (fun x => f x*g x) μ := k.bdd_mul h.1.aestronglyMeasurable (.of_forall h.2.choose_spec)
lemma int {μ : Measure α} [IsFiniteMeasure μ] (h : BM f) : Integrable f μ := by simpa using h.im (integrable_const (μ:=μ) 1)
end BM
end
section
variable {α : Type} [MeasureSpace α]
def NS (α : Type) [MeasureSpace α] : Submodule ℝ (α → ℝ) where
  carrier := {f | BM f ∧ Integrable f volume}
  add_mem' a b := ⟨a.1.add b.1,a.2.add b.2⟩
  zero_mem' := ⟨.const 0,integrable_zero _ _ _⟩
  smul_mem' c _ a := ⟨(BM.const c).mul a.1,Integrable.const_mul (μ:=volume) a.2 c⟩
def HS (α : Type) [MeasureSpace α] : Type := NS α
instance : AddCommGroup (HS α) := inferInstanceAs (AddCommGroup (NS α))
instance : Module ℝ (HS α) := inferInstanceAs (Module ℝ (NS α))
def HS.f (u : HS α) : α → ℝ := Subtype.val u
instance : CoeFun (HS α) fun _ => α → ℝ := ⟨HS.f⟩
def HS.mk (f : α → ℝ) (a : BM f) (b : Integrable f) : HS α := ⟨f,a,b⟩
@[simp] lemma mk_ap (f : α → ℝ) (a b x) : HS.mk f a b x=f x := rfl
lemma HS.b (u : HS α) : BM u := u.2.1
lemma HS.i (u : HS α) : Integrable u.f := u.2.2
@[ext] lemma HS.ext {u v : HS α} (h : ∀ x, u x=v x) : u=v := Subtype.ext (funext h)
@[simp] lemma add_ap (u v : HS α) (x) : (u+v) x=u x+v x := rfl
@[simp] lemma sub_ap (u v : HS α) (x) : (u-v) x=u x-v x := rfl
@[simp] lemma neg_ap (u : HS α) (x) : (-u) x= -u x := rfl
@[simp] lemma smul_ap (c : ℝ) (u : HS α) (x) : (c•u) x=c*u x := rfl
@[simp] lemma sum_ap {ι : Type} (s : Finset ι) (u : ι → HS α) (x) : (∑ i ∈ s, u i) x=∑ i ∈ s, u i x :=
  map_sum (AddMonoidHom.mk' (fun u : HS α => u x) fun _ _ => rfl) u s
def ip (u v : HS α) : ℝ := ∫ x, u x*v x
lemma hip (u v : HS α) : HI (fun x => u x*v x) (ip u v) := .of (u.b.im v.i)
lemma ipc (u v : HS α) : ip u v=ip v u := by simp [ip,mul_comm]
lemma ip0 (u : HS α) : 0≤ ip u u := integral_nonneg fun _ => mul_self_nonneg _
@[simp] lemma ip_add (u v w : HS α) : ip u (v+w)=ip u v+ip u w := (((hip u v).add (hip u w)).cg (by simp [mul_add]) rfl).2
@[simp] lemma ip_smul (c : ℝ) (u v : HS α) : ip u (c•v)=c*ip u v := (((hip u v).mul c).cg (by simp [mul_left_comm]) rfl).2
@[simp] lemma ip_sub (u v w : HS α) : ip u (v-w)=ip u v-ip u w := map_sub (AddMonoidHom.mk' _ (ip_add u)) v w
@[simp] lemma ip_neg (u v : HS α) : ip u (-v)= -ip u v := map_neg (AddMonoidHom.mk' _ (ip_add u)) v
@[simp] lemma ip_zero (u : HS α) : ip u 0=0 := map_zero (AddMonoidHom.mk' _ (ip_add u))
@[simp] lemma ip_sum {ι : Type} (s : Finset ι) (u) (v : ι → HS α) : ip u (∑ i ∈ s, v i)=∑ i ∈ s, ip u (v i) := map_sum (AddMonoidHom.mk' _ (ip_add u)) v s
@[simp] lemma add_ip (u v w : HS α) : ip (v+w) u=ip v u+ip w u := by rw [ipc,ip_add,ipc u,ipc u]
@[simp] lemma sub_ip (u v w : HS α) : ip (v-w) u=ip v u-ip w u := by rw [ipc,ip_sub,ipc u,ipc u]
@[simp] lemma zero_ip (u : HS α) : ip 0 u=0 := by rw [ipc,ip_zero]
@[simp] lemma smul_ip (c : ℝ) (u v : HS α) : ip (c•v) u=c*ip v u := by rw [ipc,ip_smul,ipc]
@[simp high] lemma sum_ip {ι : Type} (s : Finset ι) (u) (v : ι → HS α) : ip (∑ i ∈ s, v i) u=∑ i ∈ s, ip (v i) u := by rw [ipc,ip_sum]; /-> ⊢ ∑ i ∈ s, ip u (v i) = ∑ i ∈ s, ip (v i) u -/ simp only [ipc]
lemma ipss {ι κ : Type} (s : Finset ι) (t : Finset κ) (u : ι → HS α) (v : κ → HS α) : ip (∑ i ∈ s, u i) (∑ j ∈ t, v j)=∑ i ∈ s, ∑ j ∈ t, ip (u i) (v j) := by rw [sum_ip]; /-> ⊢ ∑ i ∈ s, ip (u i) (∑ j ∈ t, v j) = ∑ i ∈ s, ∑ j ∈ t, ip (u i) (v j) -/ simp only [ip_sum]
lemma young (u v : HS α) {l : ℝ} (h : 0<l) : |2*ip u v|≤l*ip u u+1/l*ip v v := by
  have a := ip0 (l•u+v); have b := ip0 (l•u-v)
  --> a : 0 ≤ ip (l • u + v) (l • u + v);  b : 0 ≤ ip (l • u - v) (l • u - v)
  simp only [ip_add,add_ip,ip_sub,sub_ip,ip_smul,smul_ip,ipc v u] at a b
  --> a : 0 ≤ l * (l * ip u u + ip u v) + (l * ip u v + ip v v)
  --> b : 0 ≤ l * (l * ip u u - ip u v) - (l * ip u v - ip v v)
  rw [abs_le]; /-> ⊢ -(l * ip u u + 1 / l * ip v v) ≤ 2 * ip u v ∧ 2 * ip u v ≤ l * ip u u + 1 / l * ip v v -/ constructor <;> field_simp <;> nlinarith
open Classical in
def toH (f : α → ℝ) : HS α := if h : BM f ∧ Integrable f then .mk f h.1 h.2 else 0
lemma toH_ap {f : α → ℝ} (a : BM f) (b : Integrable f) (x) : toH f x=f x := by simp [toH,a,b]
def ml (v : HS α) : HS α →ₗ[ℝ] HS α where
  toFun u := .mk _ (v.b.mul u.b) (v.b.im u.i)
  map_add' _ _ := by ext; /-> x✝ : α  ⊢ (HS.mk (fun x => v.f x * (x✝² + x✝¹).f x) ⋯ ⋯).f x✝ = (HS.mk (fun x => v.f x * x✝².f x) ⋯ ⋯ + HS.mk (fun x => v.f x * x✝¹.f x) ⋯ ⋯).f x✝ -/ simp [mul_add]
  map_smul' _ _ := by ext; /-> x✝ : α  ⊢ (HS.mk (fun x => v.f x * (x✝² • x✝¹).f x) ⋯ ⋯).f x✝ = ((RingHom.id ℝ) x✝² • HS.mk (fun x => v.f x * x✝¹.f x) ⋯ ⋯).f x✝ -/ simp [mul_left_comm]
@[simp] lemma ml_ap (u v : HS α) (x) : ml u v x=u x*v x := rfl
end
abbrev XN := Fin 9 → Space
abbrev H1 := HS Space
abbrev HN := HS XN
macro "sc " i:ident h:ident : tactic => `(tactic| refine Finset.sum_congr rfl fun $i $h => ?_)
macro "scs" : tactic => `(tactic| repeat (with_reducible refine Finset.sum_congr rfl fun _ _ => ?_))
macro "ic " x:ident : tactic => `(tactic| (refine integral_congr_ae (.of_forall fun $x => ?_); try beta_reduce))
def sp (u : ℕ) (i : Fin 9) : ℕ := if i.val<u then 0 else 1
lemma sp2 (u i) : sp u i<2 := by unfold sp; /-> ⊢ (if ↑i < u then 0 else 1) < 2 -/ split_ifs <;> simp
lemma half9 (f : Fin 9 → Fin 9 → ℝ) (h : ∀ i j, f i j=f j i) : ∑ i, ∑ j, f i j=∑ i, f i i+2*∑ i, ∑ j ∈ Iio i, f i j := …  -- left out, as it's much like another proof

end
section
open Function
lemma swp (i : Fin 9) : MeasurePreserving (fun z : XN×Space => (update z.1 i z.2,z.1 i)) := …  -- left out, as it's proved elsewhere
lemma HI.sw {F : XN → ℝ} {p : Space → ℝ} {a b} (h : HI F a) (k : HI p b) (i) : HI (fun z : XN×Space => p (z.1 i)*F (update z.1 i z.2)) (b*a) :=
  ((h.prod k).comp (swp i)).cg (fun _ => mul_comm _ _) (mul_comm _ _)
lemma HI.sl {F : XN → ℝ} {p : Space → ℝ} {a b} (h : HI F a) (k : HI p b) (i) : HI (fun x : XN => p (x i)*∫ y, F (update x i y)) (b*a) := by
  have t := h.sw k i
  --> t : HI (fun z => p (z.1 i) * F (update z.1 i z.2)) (b * a)
  simp only [← integral_const_mul]
  --> ⊢ HI (fun x => ∫ (a : Space), p (x i) * F (update x i a)) (b * a)
  exact ⟨t.1.integral_prod_left,(integral_prod _ t.1).symm.trans t.2⟩
lemma exg : ∃ g : H1, ip g g=1 := by
  let s := Metric.ball (0:Space) 1
  have m : MeasurableSet s := measurableSet_ball
  let u : H1 := .mk (s.indicator 1) ⟨measurable_const.indicator m,1,fun x => by by_cases h : x∈s <;> simp [h]⟩ ((integrable_indicator_iff m).2 (integrableOn_const measure_ball_lt_top.ne))
  have : ip u u=volume.real s := by
    rw [← integral_indicator_one m]; ic x; change s.indicator (1:Space → ℝ) x*s.indicator 1 x=_; /-> x : Space  ⊢ s.indicator 1 x * s.indicator 1 x = s.indicator 1 x -/ by_cases h : x∈s <;> simp [h]
  have p : 0< ip u u := this ▸ ENNReal.toReal_pos (Metric.measure_ball_pos _ _ one_pos).ne' measure_ball_lt_top.ne
  refine ⟨(1/√(ip u u))•u,?_⟩
  --> ⊢ ip ((1 / √(ip u u)) • u) ((1 / √(ip u u)) • u) = 1
  simp only [ip_smul,smul_ip]; field_simp; /-> ⊢ ip u u = √(ip u u) ^ 2 -/ rw [sq_sqrt p.le]
def g0 : H1 := exg.choose
@[simp] lemma g01 : ip g0 g0=1 := exg.choose_spec
def LF (i : Fin 9) (q : XN → ℝ) (v : ℝ) := HI (fun x : XN => g0 (x i)*g0 (x i)*q x) v
lemma HI.lf {F : XN → ℝ} {a} (h : HI F a) (i) : LF i (fun x => ∫ y, F (update x i y)) a := (h.sl (hip g0 g0) i).cg (fun _ => rfl) (by simp)
def slc (i : Fin 9) (ψ : HN) (x : XN) (v : H1) := ∫ y, v y*ψ (update x i y)
lemma slh (i) (ψ : HN) (x) (v : H1) : HI (fun y => v y*ψ (update x i y)) (slc i ψ x v) := .of (by simpa only [mul_comm] using (ψ.b.comp (measurable_update x (a:=i))).im v.i)
@[simp] lemma slu (i ψ x v y) : slc i ψ (update x i y) v=slc i ψ x v := by simp [slc]
lemma slb (i ψ v) : BM fun x => slc i ψ x v := by
  obtain ⟨m,C,h⟩ := HS.b ψ
  --> m : Measurable (HS.f ψ);  C : ℝ;  h : ∀ (x : XN), ‖HS.f ψ x‖ ≤ C
  refine ⟨(((v.b.1.comp measurable_snd).mul (m.comp (measurable_update' (a:=i)))).stronglyMeasurable.integral_prod_right' (ν:=volume)).measurable,∫ y, ‖v y‖*C,fun x => norm_integral_le_of_norm_le (v.i.norm.mul_const C) (.of_forall fun y => norm_mul_le_of_le le_rfl (h _))⟩
def ee (i : Fin 9) (u v : H1) : HN →ₗ[ℝ] HN where
  toFun ψ := .mk (fun x => u (x i)*slc i ψ x v) ((u.b.comp (measurable_pi_apply i)).mul (slb ..)) (by
    --> ⊢ Integrable (fun x => HS.f u (x i) * slc i ψ x v) volume
    simpa [slc] using ((HI.of ((v.b.comp (measurable_pi_apply i)).im ψ.i)).sl (.of u.i) i).1)
  map_add' a b := by
    --> ⊢ HS.mk (fun x => HS.f u (x i) * slc i (a + b) x v) ⋯ ⋯ = HS.mk (fun x => HS.f u (x i) * slc i a x v) ⋯ ⋯ + HS.mk (fun x => HS.f u (x i) * slc i b x v) ⋯ ⋯
    ext x; simp only [mk_ap,add_ap,← mul_add]; congr 1
    --> x : XN  ⊢ slc i (a + b) x v = slc i a x v + slc i b x v
    exact (((slh i a x v).add (slh i b x v)).cg (by simp [mul_add]) rfl).2
  map_smul' c a := by ext x; /-> x : XN  ⊢ (HS.mk (fun x => HS.f u (x i) * slc i (c • a) x v) ⋯ ⋯).f x = HS.f ((RingHom.id ℝ) c • HS.mk (fun x => HS.f u (x i) * slc i a x v) ⋯ ⋯) x -/ simp [slc,mul_left_comm _ c,integral_const_mul]
lemma ee_ap (i u v ψ x) : ee i u v ψ x=u (x i)*slc i ψ x v := rfl
lemma lfe (i u v) (φ ψ : HN) : LF i (fun x => slc i φ x u*slc i ψ x v) (ip φ (ee i u v ψ)) := by
  refine HI.cg ((hip φ (ee i u v ψ)).lf i) (fun x => ?_) rfl
  --> x : XN
  --> ⊢ HS.f g0 (x i) * HS.f g0 (x i) * (fun x => ∫ (y : Space), HS.f φ (update x i y) * HS.f ((ee i u v) ψ) (update x i y)) x = HS.f g0 (x i) * HS.f g0 (x i) * … x
  simp only [ee_ap,slu,update_self]; congr 1
  --> ⊢ ∫ (y : Space), HS.f φ (update x i y) * (HS.f u y * slc i ψ x v) = slc i φ x u * slc i ψ x v
  rw [slc.eq_1 i φ,← integral_mul_const]; ic y; /-> y : Space  ⊢ HS.f φ (update x i y) * (HS.f u y * slc i ψ x v) = HS.f u y * HS.f φ (update x i y) * slc i ψ x v -/ ring
lemma adj (i u v) (φ ψ : HN) : ip (ee i u v φ) ψ=ip φ (ee i v u ψ) := by
  rw [ipc,← (lfe ..).2,← (lfe ..).2]; ic x; /-> x : XN  ⊢ HS.f g0 (x i) * HS.f g0 (x i) * (slc i ψ x u * slc i φ x v) = HS.f g0 (x i) * HS.f g0 (x i) * (slc i φ x v * slc i ψ x u) -/ ring
lemma eee (i a b c d ψ) : ee i a b (ee i c d ψ)=ip b c•ee i a d ψ := by
  ext x; rw [ee_ap,slc]; simp only [ee_ap,slu,update_self,← mul_assoc,integral_mul_const,smul_ap,ip]; /-> x : XN  ⊢ (HS.f a (x i) * ∫ (a : Space), HS.f b a * HS.f c a) * slc i ψ x d = (∫ (x : Space), HS.f b x * HS.f c x) * HS.f a (x i) * slc i ψ x d -/ ring
lemma ee2 {i j} (h : i≠j) (a b c d ψ x) : ee i a b (ee j c d ψ) x=a (x i)*c (x j)*∫ y, ∫ z, ψ (update (update x i y) j z)*(b y*d z) := by
  simp only [ee_ap,slc,update_of_ne h.symm,← integral_const_mul]; ic y; ic z; /-> y z : Space  ⊢ HS.f a (x i) * (HS.f b y * (HS.f c (x j) * (HS.f d z * HS.f ψ (update (update x i y) j z)))) = HS.f a (x i) * HS.f c (x j) * (HS.f ψ (update (update x i y) j z) * (HS.f b y * HS.f d z)) -/ ring
lemma ecm {i j} (h : i≠j) (a b c d ψ) : ee i a b (ee j c d ψ)=ee j c d (ee i a b ψ) := by
  ext x; rw [ee2 h,ee2 h.symm,integral_integral_swap,mul_comm (a _)]
  --> x : XN
  --> ⊢ HS.f c (x j) * HS.f a (x i) * ∫ (y : Space) (x_1 : Space), HS.f ψ (update (update x i x_1) j y) * (HS.f b x_1 * HS.f d y) = HS.f c (x j) * HS.f a (x i) * ∫ (y : Space) (z : Space), HS.f ψ (update (update x j y) i z) * (HS.f d y * HS.f b z)
  · congr 1; ic y; ic z; rw [update_comm h]; /-> y z : Space  ⊢ HS.f ψ (update (update x j y) i z) * (HS.f b z * HS.f d y) = … -/ ring
  --> x : XN
  --> ⊢ Integrable (uncurry fun y z => HS.f ψ (update (update x i y) j z) * (HS.f b y * HS.f d z)) (volume.prod volume)
  · exact (ψ.b.comp (T:=fun z : Space×Space => update (update x i z.1) j z.2) (by fun_prop)).im (b.i.mul_prod d.i)
def AS (ψ : HN) (s : Finset (Fin 9)) := ∀ i ∈ s, ∀ j ∈ s, i≠j → ∀ x : XN, ψ (x ∘ Equiv.swap i j)= -ψ x
lemma exch {i j} (h : i≠j) (a b c d) {ψ : HN} (k : ∀ x : XN, ψ (x ∘ Equiv.swap i j)= -ψ x) : ee i a b (ee j c d ψ)= -ee j c b (ee i a d ψ) := by
  ext x; rw [neg_ap,ee2 h,ee2 h.symm,mul_comm (a _),← mul_neg]; congr 1
  --> x : XN
  --> ⊢ ∫ (y : Space) (z : Space), HS.f ψ (update (update x i y) j z) * (HS.f b y * HS.f d z) = -∫ (y : Space) (z : Space), HS.f ψ (update (update x j y) i z) * (HS.f b y * HS.f d z)
  simp only [← integral_neg]; ic y; ic z; rw [← neg_mul,← k]; congr 2
  --> y z : Space  ⊢ update (update x i y) j z = update (update x j y) i z ∘ ⇑(Equiv.swap i j)
  funext l; simp only [comp,update_apply,Equiv.swap_apply_def]; /-> l : Fin 9  ⊢ (if l = j then z else if l = i then y else x l) = if (if l = i then j else if l = j then i else l) = i then z else if (if l = i then j else if l = j then i else l) = j then y else x (if l = i then j else if l = j then i else l) -/ grind
def dd (ψ : HN) (i : Fin 9) (a b : H1) := ip ψ (ee i a b ψ)
lemma ddc (ψ i a b) : dd ψ i a b=dd ψ i b a := by rw [dd,ipc,adj,dd]
def EO (ψ : HN) (s : Finset (Fin 9)) (a b : H1) := ∑ i ∈ s, ee i a b ψ
def DO (ψ : HN) (s : Finset (Fin 9)) (a b : H1) := ∑ i ∈ s, dd ψ i a b
lemma ipE (ψ s a b) : ip ψ (EO ψ s a b)=DO ψ s a b := ip_sum ..
lemma Eip (ψ s a b) : ip (EO ψ s a b) ψ=DO ψ s b a := by simp [EO,DO,dd,adj]
lemma nn2 {i j} (h : i≠j) (a b ψ) : ip (ee i g0 a (ee j g0 b ψ)) (ee i g0 a (ee j g0 b ψ))=ip ψ (ee i a a (ee j b b ψ)) := by
  rw [adj,eee,g01,one_smul,adj,← ecm h,eee,g01,one_smul]
lemma Ele {ψ s} (h : AS ψ s) (a b) : ip (EO ψ s a b) (EO ψ s a b)≤ ip a a*DO ψ s b b := by
  rw [EO,ipss,DO,mul_sum]; refine sum_le_sum fun i hi => ?_
  --> i : Fin 9;  hi : i ∈ s  ⊢ ∑ j ∈ s, ip ((ee i a b) ψ) ((ee j a b) ψ) ≤ ip a a * dd ψ i b b
  rw [← add_sum_erase _ _ hi,adj,eee,ip_smul]
  --> ⊢ ip a a * ip ψ ((ee i b b) ψ) + ∑ x ∈ s.erase i, ip ((ee i a b) ψ) ((ee x a b) ψ) ≤ ip a a * dd ψ i b b
  refine add_le_of_nonpos_right (sum_nonpos fun j hj => ?_)
  --> j : Fin 9;  hj : j ∈ s.erase i  ⊢ ip ((ee i a b) ψ) ((ee j a b) ψ) ≤ 0
  obtain ⟨n,hj⟩ := mem_erase.1 hj
  --> n : j ≠ i;  hj : j ∈ s
  rw [adj,exch n.symm _ _ _ _ (h i hi j hj n.symm),ip_neg,← nn2 n]; /-> ⊢ -ip ((ee j g0 a) ((ee i g0 b) ψ)) ((ee j g0 a) ((ee i g0 b) ψ)) ≤ 0 -/ exact neg_nonpos.2 (ip0 _)
lemma pauli {ψ s} (h : AS ψ s) (n : ip ψ ψ=1) (a) : DO ψ s a a≤ ip a a := by
  have := ip0 (EO ψ s a a-DO ψ s a a•ψ)
  --> this : 0 ≤ ip (EO ψ s a a - DO ψ s a a • ψ) (EO ψ s a a - DO ψ s a a • ψ)
  simp only [ip_sub,sub_ip,ip_smul,smul_ip,ipE,Eip,n] at this
  --> this : 0 ≤ ip (EO ψ s a a) (EO ψ s a a) - DO ψ s a a * DO ψ s a a - DO ψ s a a * (DO ψ s a a - DO ψ s a a * 1)
  nlinarith [Ele h a a,ip0 a]
lemma DO0 (ψ s a) : 0≤DO ψ s a a := sum_nonneg fun i _ => by
  --> ⊢ 0 ≤ dd ψ i a a
  have := ip0 (ee i g0 a ψ); /-> this : 0 ≤ ip ((ee i g0 a) ψ) ((ee i g0 a) ψ) -/ rwa [adj,eee,g01,one_smul] at this
lemma pairf {i j : Fin 9} (h : i≠j) {Q : Space×Space → ℝ} (q : BM Q) (a b c d f g ψ) :
  HI (fun x : XN => Q (x i,x j)*(ee i a f (ee j b f ψ) x*ee i c g (ee j d g ψ) x))
   ((∫ y, a y*c y*∫ z, Q (y,z)*(b z*d z))*ip (ee i g0 f (ee j g0 f ψ)) (ee i g0 g (ee j g0 g ψ))) := by
  have t := HI.of ((q.comp (T:=fun x : XN => (x i,x j)) (by fun_prop)).im (hip (ee i a f (ee j b f ψ)) (ee i c g (ee j d g ψ))).1)
  --> t : HI (fun x => Q (x i, x j) * (HS.f ((ee i a f) ((ee j b f) ψ)) x * HS.f ((ee i c g) ((ee j d g) ψ)) x)) (∫ (x : XN), Q (x i, x j) * (HS.f ((ee i a f) ((ee j b f) ψ)) x * HS.f ((ee i c g) ((ee j d g) ψ)) x))
  refine ⟨t.1,?_⟩
  --> ⊢ ∫ (x : XN), … x = … * …
  rw [← (HI.lf (t.lf j) i).2,ip,← integral_const_mul]; ic x
  --> x : XN
  --> ⊢ HS.f g0 (x i) * HS.f g0 (x i) * ∫ (y : Space), HS.f g0 (update x i y j) * HS.f g0 (update x i y j) * ∫ (y_1 : Space), Q (update (update x i y) j y_1 i, update (update x i y) j y_1 j) * (HS.f ((ee i a f) ((ee j b f) ψ)) (update (update x i y) j y_1) * HS.f ((ee i c g) ((ee j d g) ψ)) (update (update x i y) j y_1)) = … * (HS.f ((ee i g0 f) ((ee j g0 f) ψ)) x * HS.f ((ee i g0 g) ((ee j g0 g) ψ)) x)
  have e (x : XN) (u y z) : update (update (update x j u) i y) j z=update (update x i y) j z := by rw [update_comm h.symm,update_idem]
  simp only [ee2 h,e,update_idem,update_self,update_of_ne h,update_of_ne h.symm]
  generalize (∫ y, ∫ z, ψ (update (update x i y) j z)*(f y*f z))=A
  --> A : ℝ
  --> ⊢ HS.f g0 (x i) * HS.f g0 (x i) * ∫ (y : Space), HS.f g0 (x j) * HS.f g0 (x j) * ∫ (y_1 : Space), Q (y, y_1) * (HS.f a y * HS.f b y_1 * A * (HS.f c y * HS.f d y_1 * ∫ (y : Space) (z : Space), HS.f ψ (update (update x i y) j z) * (HS.f g y * HS.f g z))) = … * (HS.f g0 (x i) * HS.f g0 (x j) * A * (HS.f g0 (x i) * HS.f g0 (x j) * ∫ (y : Space) (z : Space), HS.f ψ (update (update x i y) j z) * (HS.f g y * HS.f g z)))
  generalize (∫ y, ∫ z, ψ (update (update x i y) j z)*(g y*g z))=B
  --> B : ℝ
  --> ⊢ HS.f g0 (x i) * HS.f g0 (x i) * ∫ (y : Space), HS.f g0 (x j) * HS.f g0 (x j) * ∫ (y_1 : Space), Q (y, y_1) * (HS.f a y * HS.f b y_1 * A * (HS.f c y * HS.f d y_1 * B)) = … * (HS.f g0 (x i) * HS.f g0 (x j) * A * (HS.f g0 (x i) * HS.f g0 (x j) * B))
  simp only [← integral_const_mul,← integral_mul_const]; ic y; ic z; /-> y z : Space  ⊢ HS.f g0 (x i) * HS.f g0 (x i) * (HS.f g0 (x j) * HS.f g0 (x j) * (Q (y, z) * (HS.f a y * HS.f b z * A * (HS.f c y * HS.f d z * B)))) = HS.f a y * HS.f c y * (Q (y, z) * (HS.f b z * HS.f d z)) * … -/ ring
def FC (k m : ℝ) (l : ℕ → ℝ) (p f : H1) (u : ℕ → H1) (d : H1 → H1 → ℝ) :=
  (3/2*k+1/m)*d p p+2*d f p-m*d f f-1/2*∑ a ∈ range 28, (l a*d (u a) (u a)+ip (u a) (u a)/l a*d p p)
lemma coreb {ψ s t} (hs : AS ψ s) (ht : AS ψ t) (n : ip ψ ψ=1) {k m : ℝ} {l : ℕ → ℝ} {p : H1} (f) (u : ℕ → H1) (hk : 0≤ k) (hm : 0< m) (hl : ∀ a<28, 0< l a) (hp : ip p p≤ 1) :
  FC k m l p f u (DO ψ s)+FC k m l p f u (DO ψ t)-(2*k+2/m)≤ k*ip (EO ψ s p p) (EO ψ t p p)+2*ip (EO ψ s p f) (EO ψ t p p)+2*ip (EO ψ t p f) (EO ψ s p p)+∑ a ∈ range 28, ip (EO ψ s p (u a)) (EO ψ t (u a) p)+∑ a ∈ range 28, ip (EO ψ t p (u a)) (EO ψ s (u a) p) := by
  have E {s} (h : AS ψ s) (b) := (Ele h p b).trans (mul_le_of_le_one_left (DO0 ..) hp)
  --> E : ∀ {s : Finset (Fin 9)}, AS ψ s → ∀ (b : H1), ip (EO ψ s p b) (EO ψ s p b) ≤ DO ψ s b b
  have A {s t} (hs : AS ψ s) (ht : AS ψ t) : 2*DO ψ s f p-m*DO ψ s f f-1/m*(1-DO ψ t p p)≤2*ip (EO ψ s p f) (EO ψ t p p) := by
    have := (abs_le.1 (young (EO ψ s p f) (ψ-EO ψ t p p) hm)).2
    --> this : 2 * ip (EO ψ s p f) (ψ - EO ψ t p p) ≤ m * ip (EO ψ s p f) (EO ψ s p f) + 1 / m * ip (ψ - EO ψ t p p) (ψ - EO ψ t p p)
    simp only [ip_sub,sub_ip,ipE,Eip,n] at this
    --> this : 2 * (DO ψ s f p - ip (EO ψ s p f) (EO ψ t p p)) ≤ m * ip (EO ψ s p f) (EO ψ s p f) + 1 / m * (1 - DO ψ t p p - (DO ψ t p p - ip (EO ψ t p p) (EO ψ t p p)))
    linear_combination this+m*E hs f+(1/m)*E ht p
  have B {s t} (hs : AS ψ s) (ht : AS ψ t) : 0≤∑ a ∈ range 28, (l a*DO ψ s (u a) (u a)+ip (u a) (u a)/l a*DO ψ t p p+2*ip (EO ψ s p (u a)) (EO ψ t (u a) p)) := sum_nonneg fun a ha => by
    --> hs✝ : AS ψ s✝;  ht✝ : AS ψ t✝;  a : ℕ;  ha : a ∈ range 28
    --> ⊢ 0 ≤ l a * DO ψ s (u a) (u a) + ip (u a) (u a) / l a * DO ψ t p p + 2 * ip (EO ψ s p (u a)) (EO ψ t (u a) p)
    have h := hl a (mem_range.1 ha)
    --> h : 0 < l a
    linear_combination (abs_le.1 (young (EO ψ s p (u a)) (EO ψ t (u a) p) h)).1+l a*E hs (u a)+(1/l a)*Ele ht (u a) p
  have C := ip0 (EO ψ s p p+EO ψ t p p-ψ-ψ)
  --> C : 0 ≤ ip (EO ψ s p p + EO ψ t p p - ψ - ψ) (EO ψ s p p + EO ψ t p p - ψ - ψ)
  simp only [ip_sub,sub_ip,ip_add,add_ip,ipE,Eip,n] at C
  --> C : 0 ≤ ip (EO ψ s p p) (EO ψ s p p) + ip (EO ψ t p p) (EO ψ s p p) - DO ψ s p p - DO ψ s p p + (ip (EO ψ s p p) (EO ψ t p p) + ip (EO ψ t p p) (EO ψ t p p) - DO ψ t p p - DO ψ t p p) - (DO ψ s p p + DO ψ t p p - 1 - 1) - (DO ψ s p p + DO ψ t p p - 1 - 1)
  rw [ipc (EO ψ t p p) (EO ψ s p p)] at C
  --> C : 0 ≤ ip (EO ψ s p p) (EO ψ s p p) + ip (EO ψ s p p) (EO ψ t p p) - DO ψ s p p - DO ψ s p p + … - (DO ψ s p p + DO ψ t p p - 1 - 1) - (DO ψ s p p + DO ψ t p p - 1 - 1)
  have b := B hs ht; have c := B ht hs
  --> b : 0 ≤ ∑ a ∈ range 28, (l a * DO ψ s (u a) (u a) + ip (u a) (u a) / l a * DO ψ t p p + 2 * ip (EO ψ s p (u a)) (EO ψ t (u a) p))
  --> c : 0 ≤ ∑ a ∈ range 28, (l a * DO ψ t (u a) (u a) + ip (u a) (u a) / l a * DO ψ s p p + 2 * ip (EO ψ t p (u a)) (EO ψ s (u a) p))
  simp only [FC,sum_add_distrib,← mul_sum] at b c ⊢
  --> b : 0 ≤ ∑ x ∈ range 28, l x * DO ψ s (u x) (u x) + ∑ x ∈ range 28, ip (u x) (u x) / l x * DO ψ t p p + 2 * ∑ i ∈ range 28, ip (EO ψ s p (u i)) (EO ψ t (u i) p)
  --> c : 0 ≤ ∑ x ∈ range 28, l x * DO ψ t (u x) (u x) + ∑ x ∈ range 28, ip (u x) (u x) / l x * DO ψ s p p + 2 * ∑ i ∈ range 28, ip (EO ψ t p (u i)) (EO ψ s (u i) p)
  --> ⊢ (3 / 2 * k + 1 / m) * DO ψ s p p + 2 * DO ψ s f p - m * DO ψ s f f - 1 / 2 * (∑ x ∈ range 28, l x * DO ψ s (u x) (u x) + ∑ x ∈ range 28, ip (u x) (u x) / l x * DO ψ s p p) + ((3 / 2 * k + 1 / m) * DO ψ t p p + 2 * DO ψ t f p - m * DO ψ t f f - 1 / 2 * (∑ x ∈ range 28, l x * DO ψ t (u x) (u x) + ∑ x ∈ range 28, ip (u x) (u x) / l x * DO ψ t p p)) - (2 * k + 2 / m) ≤ …
  linear_combination A hs ht+A ht hs+b/2+c/2+(k/2)*(C+E hs p+E ht p)
lemma cmt (ψ i j a b c d) : ip (ee i b a ψ) (ee j d c ψ)=ip (ee i a b ψ) (ee j c d ψ)+if i=j then ip b d*dd ψ i a c-ip a c*dd ψ i b d else 0 := by
  split_ifs with h
  --> h : i = j
  --> ⊢ ip ((ee i b a) ψ) ((ee j d c) ψ) = ip ((ee i a b) ψ) ((ee j c d) ψ) + (ip b d * dd ψ i a c - ip a c * dd ψ i b d)
  · subst h; /-> ⊢ ip ((ee i b a) ψ) ((ee i d c) ψ) = ip ((ee i a b) ψ) ((ee i c d) ψ) + … -/ simp [adj,eee,dd]
  --> h : ¬i = j  ⊢ ip ((ee i b a) ψ) ((ee j d c) ψ) = ip ((ee i a b) ψ) ((ee j c d) ψ) + 0
  · rw [adj,ecm h,← adj,ipc,add_zero]
def MV (i : Fin 9) (v : H1) (ψ : HN) : HN := .mk (fun x => v (x i)*ψ x) ((v.b.comp (measurable_pi_apply i)).mul ψ.b) ((v.b.comp (measurable_pi_apply i)).im ψ.i)
lemma MV_ap (i v ψ x) : MV i v ψ x=v (x i)*ψ x := rfl
lemma srcf (ψ i j v a b) : ip (MV i v ψ) (ee j a b ψ-ee j b a ψ)=if i=j then dd ψ j (ml v a) b-dd ψ j (ml v b) a else 0 := by
  rw [ip_sub]; split_ifs with h
  --> h : i = j
  --> ⊢ ip (MV i v ψ) ((ee j a b) ψ) - ip (MV i v ψ) ((ee j b a) ψ) = dd ψ j ((ml v) a) b - dd ψ j ((ml v) b) a
  · subst h; /-> ⊢ ip (MV i v ψ) ((ee i a b) ψ) - ip (MV i v ψ) ((ee i b a) ψ) = dd ψ i ((ml v) a) b - dd ψ i ((ml v) b) a -/ congr 1 <;> (ic x; simp only [MV_ap,ee_ap,ml_ap]; ring)
  --> h : ¬i = j  ⊢ ip (MV i v ψ) ((ee j a b) ψ) - ip (MV i v ψ) ((ee j b a) ψ) = 0
  · rw [← adj,sub_eq_zero]; ic x
    --> x : XN  ⊢ HS.f ((ee j b a) (MV i v ψ)) x * HS.f ψ x = HS.f (MV i v ψ) x * HS.f ((ee j b a) ψ) x
    simp only [ee_ap,slc,MV_ap,update_of_ne h,mul_left_comm _ (v (x i)),integral_const_mul]; /-> ⊢ HS.f v (x i) * (HS.f b (x j) * ∫ (a_1 : Space), HS.f a a_1 * HS.f ψ (update x j a_1)) * HS.f ψ x = HS.f v (x i) * HS.f ψ x * (HS.f b (x j) * ∫ (y : Space), HS.f a y * HS.f ψ (update x j y)) -/ ring
def qf (n : ℕ) (M : ℕ → ℕ → ℝ) (x : ℕ → ℝ) := ∑ i ∈ range n, ∑ j ∈ range n, x i*M i j*x j
lemma qf_add (n) (A B : ℕ → ℕ → ℝ) (x) : qf n (fun i j => A i j+B i j) x=qf n A x+qf n B x := by simp [qf,mul_add,add_mul,sum_add_distrib]
lemma qf_sub (n) (A B : ℕ → ℕ → ℝ) (x) : qf n (fun i j => A i j-B i j) x=qf n A x-qf n B x := by simp [qf,mul_sub,sub_mul]
lemma qf_mul (n c) (A : ℕ → ℕ → ℝ) (x) : qf n (fun i j => c*A i j) x=c*qf n A x := by simp only [qf,mul_sum]; scs; ring
lemma qf_sum {ι : Type} (s : Finset ι) (n) (A : ι → ℕ → ℕ → ℝ) (x) : qf n (fun i j => ∑ k ∈ s, A k i j) x=∑ k ∈ s, qf n (A k) x := by
  simp only [qf,mul_sum,sum_mul]; rw [sum_comm (s:=s)]; sc i h; exact sum_comm
def dt (n : ℕ) (a x : ℕ → ℝ) := ∑ i ∈ range n, a i*x i
lemma qf_one (n) (a b x : ℕ → ℝ) : qf n (fun i j => a i*b j) x=dt n a x*dt n b x := by rw [dt,dt,sum_mul_sum,qf]; sc i h; sc j k; ring
lemma qf_dg (n) (a x : ℕ → ℝ) : qf n (fun i j => if i=j then a i else 0) x=∑ i ∈ range n, a i*(x i*x i) := by
  sc i h; simp only [mul_ite,ite_mul,mul_zero,zero_mul,sum_ite_eq,h,if_true]; ring
lemma bessel {ι : Type} (s : Finset ι) (n) (Z : ι → ℕ → ℝ) (m : ℕ → ℝ) (h : ∀ x, 0≤ qf n (fun k l => (if k=l then 1/m k else 0)-∑ a ∈ s, Z a k*Z a l) x) (u : ι → HN) (B : ℕ → HN) (e : ∀ k, B k=∑ a ∈ s, Z a k•u a) : ∑ k ∈ range n, m k*ip (B k) (B k)≤∑ a ∈ s, ip (u a) (u a) := by
  refine (HI.sum fun k _ => (hip _ _).mul _).le (.sum fun a _ => hip _ _) fun x => ?_
  --> x : XN  ⊢ ∑ i ∈ range n, m i * (HS.f (B i) x * HS.f (B i) x) ≤ ∑ i ∈ s, HS.f (u i) x * HS.f (u i) x
  have h := h fun k => m k*B k x
  --> h : 0 ≤ qf n (fun k l => (if k = l then 1 / m k else 0) - ∑ a ∈ s, Z a k * Z a l) fun k => m k * HS.f (B k) x
  simp only [qf_sub,qf_dg,qf_sum,qf_one] at h
  --> h : 0 ≤ ∑ i ∈ range n, 1 / m i * (m i * HS.f (B i) x * (m i * HS.f (B i) x)) - ∑ x_1 ∈ s, (dt n (Z x_1) fun k => m k * HS.f (B k) x) * dt n (Z x_1) fun k => m k * HS.f (B k) x
  have a : ∑ k ∈ range n, 1/m k*(m k*B k x*(m k*B k x))=∑ k ∈ range n, m k*(B k x*B k x) := by
    sc k hk; by_cases z : m k=0; simp [z]; /-> k : ℕ;  hk : k ∈ range n;  z : ¬m k = 0  ⊢ 1 / m k * (m k * HS.f (B k) x * (m k * HS.f (B k) x)) = m k * (HS.f (B k) x * HS.f (B k) x) -/ field_simp
  have b : ∑ a ∈ s, u a x*dt n (Z a) (fun k => m k*B k x)=∑ k ∈ range n, m k*(B k x*B k x) := by
    simp only [dt,mul_sum]; rw [sum_comm]; sc k hk
    --> k : ℕ;  hk : k ∈ range n
    --> ⊢ ∑ x_1 ∈ s, HS.f (u x_1) x * (Z x_1 k * (m k * HS.f (B k) x)) = m k * (HS.f (B k) x * HS.f (B k) x)
    nth_rw 3 [e k]; simp only [sum_ap,smul_ap,mul_sum]; sc a ha; /-> a : ι;  ha : a ∈ s  ⊢ HS.f (u a) x * (Z a k * (m k * HS.f (B k) x)) = m k * (HS.f (B k) x * (Z a k * HS.f (u a) x)) -/ ring
  have c := sum_le_sum (s:=s) fun a _ => two_mul_le_add_sq (u a x) (dt n (Z a) fun k => m k*B k x)
  --> c : (∑ i ∈ s, 2 * HS.f (u i) x * dt n (Z i) fun k => m k * HS.f (B k) x) ≤ ∑ i ∈ s, (HS.f (u i) x ^ 2 + (dt n (Z i) fun k => m k * HS.f (B k) x) ^ 2)
  simp only [mul_assoc,← mul_sum,sum_add_distrib,sq] at c
  --> c : (2 * ∑ i ∈ s, HS.f (u i) x * …) ≤ ∑ x_1 ∈ s, HS.f (u x_1) x * HS.f (u x_1) x + ∑ x_1 ∈ s, (dt n (Z x_1) fun k => m k * HS.f (B k) x) * dt n (Z x_1) fun k => m k * HS.f (B k) x
  linarith
def SP (u σ : ℕ) := univ.filter fun i => sp u i=σ
lemma spsum {M : Type} [AddCommMonoid M] (u) (f : ℕ → Fin 9 → M) : ∑ i, f (sp u i) i=∑ σ ∈ range 2, ∑ i ∈ SP u σ, f σ i := by
  simp only [SP,sum_filter]; rw [sum_comm]; /-> ⊢ ∑ i, f (sp u i) i = ∑ y, ∑ x ∈ range 2, if sp u y = x then f x y else 0 -/ simp only [sum_ite_eq,mem_range,sp2,if_true]
lemma ee_r (i a ψ) (s : Finset ℕ) (c : ℕ → ℝ) (b : ℕ → H1) : ee i a (∑ l ∈ s, c l•b l) ψ=∑ l ∈ s, c l•ee i a (b l) ψ := by
  ext x; simp only [sum_ap,smul_ap,ee_ap,mul_left_comm _ (a _),← mul_sum]; congr 1
  --> x : XN  ⊢ slc i ψ x (∑ l ∈ s, c l • b l) = ∑ i_1 ∈ s, c i_1 * slc i ψ x (b i_1)
  exact ((HI.sum fun l _ => (slh i ψ x (b l)).mul (c l)).cg (by simp [sum_mul,mul_assoc]) rfl).2
def FB (l : ℕ → ℝ) (P : ℕ → H1) (R U : ℕ → ℕ → H1) (d : H1 → H1 → ℝ) :=
  ∑ a ∈ range 6, ∑ k ∈ range 52, ip (P a) (P a)*d (R a k) (R a k)+∑ k ∈ range 52, (1+1/l k)*∑ a ∈ range 6, ∑ b ∈ range 6, (ip (U a k) (U b k)*d (P a) (P b)-ip (P a) (P b)*d (U a k) (U b k))
def KK (ψ : HN) (u : ℕ) (P : ℕ → ℕ → H1) (U : ℕ → ℕ → ℕ → H1) (k : ℕ) := ∑ i, ∑ a ∈ range 6, (ee i (P (sp u i) a) (U (sp u i) a k) ψ-ee i (U (sp u i) a k) (P (sp u i) a) ψ)
lemma Kb {ψ u} (h : ∀ σ, AS ψ (SP u σ)) (P : ℕ → ℕ → H1) (R U : ℕ → ℕ → ℕ → H1) (Z : ℕ → ℕ → ℕ → ℕ → ℝ) (l : ℕ → ℝ) (hl : ∀ k<52, 0< l k)
  (e : ∀ σ a k, U σ a k=∑ b ∈ range 52, Z σ a b k•R σ a b)
  (z : ∀ x, 0≤ qf 52 (fun k j => (if k=j then 1/(2+l k+1/l k) else 0)-∑ σ ∈ range 2, ∑ a ∈ range 6, ∑ b ∈ range 52, Z σ a b k*Z σ a b j) x) :
  ∑ k ∈ range 52, ip (KK ψ u P U k) (KK ψ u P U k)≤∑ i, FB l (P (sp u i)) (R (sp u i)) (U (sp u i)) (dd ψ i) := by
  let B k := ∑ i, ∑ a ∈ range 6, ee i (P (sp u i) a) (U (sp u i) a k) ψ
  let C k := ∑ i, ∑ a ∈ range 6, ee i (U (sp u i) a k) (P (sp u i) a) ψ
  have b := bessel (range 2×ˢrange 6×ˢrange 52) 52 (fun a => Z a.1 a.2.1 a.2.2) (fun k => 2+l k+1/l k) (by simpa only [sum_product] using z) (fun a => EO ψ (SP u a.1) (P a.1 a.2.1) (R a.1 a.2.1 a.2.2)) B (fun k => by
    --> k : ℕ
    --> ⊢ B k = ∑ a ∈ range 2 ×ˢ range 6 ×ˢ range 52, Z a.1 a.2.1 a.2.2 k • EO ψ (SP u a.1) (P a.1 a.2.1) (R a.1 a.2.1 a.2.2)
    refine (spsum u fun σ i => ∑ a ∈ range 6, ee i (P σ a) (U σ a k) ψ).trans ?_
    --> ⊢ ∑ σ ∈ range 2, ∑ i ∈ SP u σ, ∑ a ∈ range 6, (ee i (P σ a) (U σ a k)) ψ = …
    simp only [sum_product,e,ee_r,EO,smul_sum]; sc σ hσ; rw [sum_comm]; sc a ha; /-> σ : ℕ;  hσ : σ ∈ range 2;  a : ℕ;  ha : a ∈ range 6  ⊢ ∑ x ∈ SP u σ, ∑ l ∈ range 52, Z σ a l k • (ee x (P σ a) (R σ a l)) ψ = ∑ x ∈ range 52, ∑ x_1 ∈ SP u σ, Z σ a x k • (ee x_1 (P σ a) (R σ a x)) ψ -/ exact sum_comm)
  --> b : ∑ k ∈ range 52, (2 + l k + 1 / l k) * ip (B k) (B k) ≤ ∑ a ∈ range 2 ×ˢ range 6 ×ˢ range 52, ip (EO ψ (SP u a.1) (P a.1 a.2.1) (R a.1 a.2.1 a.2.2)) (EO ψ (SP u a.1) (P a.1 a.2.1) (R a.1 a.2.1 a.2.2))
  have c : _≤∑ i, ∑ a ∈ range 6, ∑ k ∈ range 52, ip (P (sp u i) a) (P (sp u i) a)*dd ψ i (R (sp u i) a k) (R (sp u i) a k) := (b.trans (sum_le_sum fun a _ => Ele (h _) _ _)).trans_eq (by
    --> ⊢ ∑ i ∈ range 2 ×ˢ range 6 ×ˢ range 52, ip (P i.1 i.2.1) (P i.1 i.2.1) * DO ψ (SP u i.1) (R i.1 i.2.1 i.2.2) (R i.1 i.2.1 i.2.2) = ∑ i, ∑ a ∈ range 6, ∑ k ∈ range 52, ip (P (sp u i) a) (P (sp u i) a) * dd ψ i (R (sp u i) a k) (R (sp u i) a k)
    rw [spsum u fun σ i => ∑ a ∈ range 6, ∑ k ∈ range 52, ip (P σ a) (P σ a)*dd ψ i (R σ a k) (R σ a k)]
    --> ⊢ … = ∑ σ ∈ range 2, ∑ i ∈ SP u σ, ∑ a ∈ range 6, ∑ k ∈ range 52, ip (P σ a) (P σ a) * dd ψ i (R σ a k) (R σ a k)
    simp only [sum_product,DO,mul_sum]; symm; sc σ hσ; rw [sum_comm]; sc a ha; /-> σ : ℕ;  hσ : σ ∈ range 2;  a : ℕ;  ha : a ∈ range 6  ⊢ ∑ x ∈ SP u σ, ∑ k ∈ range 52, ip (P σ a) (P σ a) * dd ψ x (R σ a k) (R σ a k) = ∑ x ∈ range 52, ∑ x_1 ∈ SP u σ, ip (P σ a) (P σ a) * dd ψ x_1 (R σ a x) (R σ a x) -/ exact sum_comm)
  --> c : ∑ k ∈ range 52, (2 + l k + 1 / l k) * ip (B k) (B k) ≤ ∑ i, ∑ a ∈ range 6, ∑ k ∈ range 52, ip (P (sp u i) a) (P (sp u i) a) * dd ψ i (R (sp u i) a k) (R (sp u i) a k)
  simp only [FB,sum_add_distrib]
  --> ⊢ … ≤ ∑ x, ∑ a ∈ range 6, ∑ k ∈ range 52, ip (P (sp u x) a) (P (sp u x) a) * dd ψ x (R (sp u x) a k) (R (sp u x) a k) + ∑ x, ∑ k ∈ range 52, (1 + 1 / l k) * ∑ a ∈ range 6, ∑ b ∈ range 6, (ip (U (sp u x) a k) (U (sp u x) b k) * dd ψ x (P (sp u x) a) (P (sp u x) b) - ip (P (sp u x) a) (P (sp u x) b) * dd ψ x (U (sp u x) a k) (U (sp u x) b k))
  refine le_trans ?_ (add_le_add c le_rfl)
  --> ⊢ … ≤ ∑ k ∈ range 52, (2 + l k + 1 / l k) * ip (B k) (B k) + …
  rw [sum_comm (s:=univ),← sum_add_distrib]; refine sum_le_sum fun k hk => ?_
  --> k : ℕ;  hk : k ∈ range 52  ⊢ ip (KK ψ u P U k) (KK ψ u P U k) ≤ … + ∑ x, …
  have k1 : KK ψ u P U k=B k-C k := by simp only [KK,B,C,sum_sub_distrib]
  have k2 : ip (C k) (C k)=ip (B k) (B k)+∑ i, ∑ a ∈ range 6, ∑ b ∈ range 6, (ip (U (sp u i) a k) (U (sp u i) b k)*dd ψ i (P (sp u i) a) (P (sp u i) b)-ip (P (sp u i) a) (P (sp u i) b)*dd ψ i (U (sp u i) a k) (U (sp u i) b k)) := by
    simp only [B,C,ipss,cmt ψ _ _ (P _ _) (U _ _ _),sum_add_distrib,sum_ite_irrel,sum_const_zero,sum_ite_eq,mem_univ,if_true]
  rw [k1,← mul_sum,ip_sub,sub_ip,sub_ip,ipc (C k) (B k)]
  --> ⊢ ip (B k) (B k) - ip (B k) (C k) - (ip (B k) (C k) - ip (C k) (C k)) ≤ … + (1 + 1 / l k) * ∑ i, ∑ a ∈ range 6, ∑ b ∈ range 6, (ip (U (sp u i) a k) (U (sp u i) b k) * dd ψ i (P (sp u i) a) (P (sp u i) b) - ip (P (sp u i) a) (P (sp u i) b) * dd ψ i (U (sp u i) a k) (U (sp u i) b k))
  linear_combination (abs_le.1 (young (B k) (C k) (hl k (mem_range.1 hk)))).1+(1+1/l k)*k2

end
section
def gk (s d : ℝ) := exp (-d/s)/√(π*s)^3
def g1 (s x : ℝ) := exp (-x^2/s)/√(π*s)
def ds (a b : Fin 3 → ℝ) := (a 0-b 0)^2+(a 1-b 1)^2+(a 2-b 2)^2
lemma dsc (a b) : ds a b=ds b a := by unfold ds; /-> ⊢ (a 0 - b 0) ^ 2 + (a 1 - b 1) ^ 2 + (a 2 - b 2) ^ 2 = (b 0 - a 0) ^ 2 + (b 1 - a 1) ^ 2 + (b 2 - a 2) ^ 2 -/ ring
lemma ds0 (a b) : 0≤ds a b := by unfold ds; /-> ⊢ 0 ≤ (a 0 - b 0) ^ 2 + (a 1 - b 1) ^ 2 + (a 2 - b 2) ^ 2 -/ positivity
lemma dss (a b) : ds a b=∑ k, (a k-b k)^2 := by rw [Fin.sum_univ_three,ds]
lemma dsn (a b : Space) : ds a b=‖a-b‖^2 := by simp [dss,EuclideanSpace.norm_sq_eq]
lemma gkp (s a b) : gk s (ds a b)=∏ k, g1 s (a k-b k) := by
  simp only [gk,g1,ds,Fin.prod_univ_three,neg_add,add_div,exp_add]; /-> ⊢ rexp (-(a 0 - b 0) ^ 2 / s) * rexp (-(a 1 - b 1) ^ 2 / s) * rexp (-(a 2 - b 2) ^ 2 / s) / √(π * s) ^ 3 = rexp (-(a 0 - b 0) ^ 2 / s) / √(π * s) * (rexp (-(a 1 - b 1) ^ 2 / s) / √(π * s)) * (rexp (-(a 2 - b 2) ^ 2 / s) / √(π * s)) -/ ring
lemma gk0 (s d) : 0≤gk s d := by unfold gk; positivity
lemma g10 (s d) : 0≤g1 s d := by unfold g1; positivity
lemma gkm {s a b} (h : 0<s) (k : a≤b) : gk s b≤gk s a := by unfold gk; gcongr
lemma gkb {α : Type} [MeasurableSpace α] {s} (h : 0<s) {a b : α → Fin 3 → ℝ} (m : Measurable a) (n : Measurable b) : BM fun x => gk s (ds (a x) (b x)) :=
  ⟨by unfold gk ds; fun_prop,gk s 0,fun x => by rw [norm_of_nonneg (gk0 ..)]; /-> ⊢ gk s (ds (a x) (b x)) ≤ gk s 0 -/ exact gkm h (ds0 ..)⟩
lemma HI.pi {α : Type} [MeasureSpace α] [SigmaFinite (volume : Measure α)] {n} {f : Fin n → α → ℝ} {a : Fin n → ℝ} (h : ∀ k, HI (f k) (a k)) : HI (fun x : Fin n → α => ∏ k, f k (x k)) (∏ k, a k) := …  -- left out, as it's much like another proof
lemma HI.p3 {f : Fin 3 → ℝ → ℝ} {a : Fin 3 → ℝ} (h : ∀ k, HI (f k) (a k)) : HI (fun x : Space => ∏ k, f k (x k)) (∏ k, a k) := (HI.pi h).comp (PiLp.volume_preserving_ofLp _)
lemma g1d (s x) : HasDerivAt (g1 s) (-2*x/s*g1 s x) x :=
  ((((hasDerivAt_pow 2 x).fun_neg.div_const s).exp).div_const √(π*s)).congr_deriv (by simp [g1]; ring)
lemma g1i {s} (h : 0<s) (n : ℕ) : Integrable fun x => x^n*g1 s x := …  -- left out, as it's much like another proof
lemma g1h {s} (h : 0<s) : HI (g1 s) 1 := ⟨by simpa using g1i h 0,by
  simp only [g1,integral_div,show ∀ x : ℝ, -x^2/s= -s⁻¹*x^2 from fun x => by ring,integral_gaussian,div_inv_eq_mul]; exact div_self (by positivity)⟩
lemma g1r {s} (h : 0<s) (n : ℕ) {v} (k : HI (fun x => x^(n-1)*g1 s x) v) : HI (fun x => x^(n+1)*g1 s x) (n*s/2*v) := by
  refine ⟨g1i h _,?_⟩
  --> ⊢ ∫ (x : ℝ), (fun x => x ^ (n + 1) * g1 s x) x = ↑n * s / 2 * v
  have t := (k.mul n).sub ((HI.of (g1i h (n+1))).mul (2/s))
  --> t : HI (fun x => ↑n * (x ^ (n - 1) * g1 s x) - 2 / s * (x ^ (n + 1) * g1 s x)) (↑n * v - 2 / s * ∫ (x : ℝ), x ^ (n + 1) * g1 s x)
  have := integral_eq_zero_of_hasDerivAt_of_integrable (fun x => ((hasDerivAt_pow n x).fun_mul (g1d s x)).congr_deriv (by ring)) t.1 (g1i h n)
  --> this : ∫ (x : ℝ), ↑n * (x ^ (n - 1) * g1 s x) - 2 / s * (x ^ (n + 1) * g1 s x) = 0
  rw [t.2] at this; generalize (∫ x, x^(n+1)*g1 s x)=I at *; field_simp at this; /-> I : ℝ;  t : HI (fun x => ↑n * (x ^ (n - 1) * g1 s x) - 2 / s * (x ^ (n + 1) * g1 s x)) (↑n * v - 2 / s * I);  this : ↑n * v * s - 2 * I = s * 0  ⊢ I = ↑n * s / 2 * v -/ linarith
lemma mom {s} (h : 0<s) (c p q a b u v : ℝ) : HI (fun x => g1 s (x-c)*((a+b*(x-p)^2)*(u+v*(x-q)^2))) ((a+b*((c-p)^2+s/2))*(u+v*((c-q)^2+s/2))+b*v*(s^2/2+2*s*(c-p)*(c-q))) := by
  have m0 : HI (fun x => x^0*g1 s x) 1 := by simpa using g1h h
  have m1 := g1r h 0 m0; have m2 := g1r h 1 m0; have m3 := g1r h 2 m1; have m4 := g1r h 3 m2
  --> m1 : HI (fun x => x ^ (0 + 1) * g1 s x) (↑0 * s / 2 * 1)
  --> m2 : HI (fun x => x ^ (1 + 1) * g1 s x) (↑1 * s / 2 * 1)
  --> m3 : HI (fun x => x ^ (2 + 1) * g1 s x) (↑2 * s / 2 * (↑0 * s / 2 * 1))
  --> m4 : HI (fun x => x ^ (3 + 1) * g1 s x) (↑3 * s / 2 * (↑1 * s / 2 * 1))
  let A := a+b*(c-p)^2; let U := u+v*(c-q)^2; let B := 2*b*(c-p); let V := 2*v*(c-q)
  refine ((((((m0.mul (A*U)).add (m1.mul (A*V+B*U))).add (m2.mul (A*v+B*V+b*U))).add (m3.mul (B*v+b*V))).add (m4.mul (b*v))).comp (measurePreserving_sub_right volume c)).cg (fun x => ?_) ?_ <;> (simp only [A,U,B,V]; push_cast; ring)
lemma gkh {s} (h : 0<s) (c) : HI (fun y : Space => gk s (ds y c)) 1 :=
  (HI.p3 fun k => (g1h h).comp (measurePreserving_sub_right volume (c k))).cg (fun _ => (gkp ..).symm) (by simp)
lemma mom3 {s} (h : 0<s) (c p q) (a b u v : ℝ) : HI (fun y : Space => gk s (ds y c)*((a+b*ds y p)*(u+v*ds y q))) ((a+b*(ds c p+3*s/2))*(u+v*(ds c q+3*s/2))+b*v*(3*s^2/2+s*(ds c p+ds c q-ds p q))) := by
  refine (HI.sum (s:=univ) fun (i : Fin 3) _ => HI.sum (s:=univ) fun (j : Fin 3) _ => HI.p3 fun k => mom h (c k) (p k) (q k) (if k=i then a/3 else 1) (if k=i then b else 0) (if k=j then u/3 else 1) (if k=j then v else 0)).cg (fun x => ?_) ?_
  --> x : Space
  --> ⊢ ∑ i, ∑ i_1, ∏ k, g1 s (x.ofLp k - c k) * (((if k = i then a / 3 else 1) + (if k = i then b else 0) * (x.ofLp k - p k) ^ 2) * ((if k = i_1 then u / 3 else 1) + (if k = i_1 then v else 0) * (x.ofLp k - q k) ^ 2)) = gk s (ds x.ofLp c) * ((a + b * ds x.ofLp p) * (u + v * ds x.ofLp q))
  · simp only [prod_mul_distrib (f:=fun k => g1 s _),← mul_sum,gkp]; congr 1
    --> ⊢ ∑ i, ∑ i_1, ∏ x_1, ((if x_1 = i then a / 3 else 1) + (if x_1 = i then b else 0) * (x.ofLp x_1 - p x_1) ^ 2) * ((if x_1 = i_1 then u / 3 else 1) + (if x_1 = i_1 then v else 0) * (x.ofLp x_1 - q x_1) ^ 2) = (a + b * ds x.ofLp p) * (u + v * ds x.ofLp q)
    simp only [Fin.sum_univ_three,Fin.prod_univ_three]; simp [ds]; ring
  --> ⊢ ∑ i, ∑ i_1, ∏ k, (((if k = i then a / 3 else 1) + (if k = i then b else 0) * ((c k - p k) ^ 2 + s / 2)) * ((if k = i_1 then u / 3 else 1) + (if k = i_1 then v else 0) * ((c k - q k) ^ 2 + s / 2)) + ((if k = i then b else 0) * if k = i_1 then v else 0) * (s ^ 2 / 2 + 2 * s * (c k - p k) * (c k - q k))) = … + …
  · simp only [Fin.sum_univ_three,Fin.prod_univ_three]; simp [ds]; ring
structure GA where
  c : Fin 3 → ℝ
  s : ℝ
  m : ℝ
def GA.f (A : GA) (y : Space) := A.m*gk A.s (ds y A.c)
def ov (A B : GA) := A.m*B.m*gk (A.s+B.s) (ds A.c B.c)
def mu (A B : GA) : GA := ⟨fun k => (B.s*A.c k+A.s*B.c k)/(A.s+B.s),A.s*B.s/(A.s+B.s),ov A B⟩
def t1 (A B : GA) := ov A B*(3/(A.s+B.s)-2*ds A.c B.c/(A.s+B.s)^2)
def t2 (A B : GA) := ov A B*(15/(A.s+B.s)^2-20*ds A.c B.c/(A.s+B.s)^3+4*ds A.c B.c^2/(A.s+B.s)^4)
def GA.t (A : GA) (y : Space) := A.f y*(3/A.s+(-2/A.s^2)*ds y A.c)
lemma ovc (A B) : ov A B=ov B A := by rw [ov,ov,dsc,add_comm,mul_comm A.m]
lemma muc (A B) : mu A B=mu B A := by simp only [mu,ovc A B,add_comm,mul_comm]
section
variable {A B : GA} (a : 0<A.s) (b : 0<B.s)
include a
lemma Gh : HI A.f A.m := ((gkh a A.c).mul A.m).cg (fun _ => rfl) (mul_one _)
lemma Gb : BM A.f := (BM.const _).mul (gkb a (by fun_prop) measurable_const)
include b
lemma mup : 0<(mu A B).s := by unfold mu; /-> ⊢ 0 < { c := fun k => (B.s * A.c k + A.s * B.c k) / (A.s + B.s), s := A.s * B.s / (A.s + B.s), m := ov A B }.s -/ positivity
lemma muf (y) : (mu A B).f y=A.f y*B.f y := by
  have e (s t d e) (h : 0<s) : gk s d*gk t e=exp (-d/s+-e/t)/√(π*s*(π*t))^3 := by rw [sqrt_mul (by positivity),exp_add,gk,gk]; /-> ⊢ rexp (-d / s) / √(π * s) ^ 3 * (rexp (-e / t) / √(π * t) ^ 3) = rexp (-d / s) * rexp (-e / t) / (√(π * s) * √(π * t)) ^ 3 -/ ring
  have : gk (A.s+B.s) (ds A.c B.c)*gk (mu A B).s (ds y (mu A B).c)=gk A.s (ds y A.c)*gk B.s (ds y B.c) := by
    rw [e _ _ _ _ a,e _ _ _ _ (add_pos a b)]; simp only [mu,ds]; congr 2
    · field_simp; ring
    --> ⊢ √(π * (A.s + B.s) * (π * (A.s * B.s / (A.s + B.s)))) = √(π * A.s * (π * B.s))
    · congr 1; /-> ⊢ π * (A.s + B.s) * (π * (A.s * B.s / (A.s + B.s))) = π * A.s * (π * B.s) -/ field_simp
  simp only [GA.f,show (mu A B).m=ov A B from rfl,ov]; /-> ⊢ A.m * B.m * gk (A.s + B.s) (ds A.c B.c) * gk (mu A B).s (ds y.ofLp (mu A B).c) = A.m * gk A.s (ds y.ofLp A.c) * (B.m * gk B.s (ds y.ofLp B.c)) -/ linear_combination A.m*B.m*this
lemma ovh : HI (fun y => A.f y*B.f y) (ov A B) := (Gh (mup a b)).cg (muf a b) rfl
lemma mud : ds (mu A B).c A.c=(A.s/(A.s+B.s))^2*ds A.c B.c ∧ ds (mu A B).c B.c=(B.s/(A.s+B.s))^2*ds A.c B.c := by
  simp only [mu,ds]; constructor <;> (field_simp; ring)
lemma t1h : HI (fun y => A.f y*B.t y) (t1 A B) := by
  refine ((mom3 (mup a b) (mu A B).c A.c B.c 1 0 (3/B.s) (-2/B.s^2)).mul (mu A B).m).cg (fun y => ?_) ?_
  --> y : Space
  --> ⊢ (mu A B).m * (gk (mu A B).s (ds y.ofLp (mu A B).c) * ((1 + 0 * ds y.ofLp A.c) * (3 / B.s + -2 / B.s ^ 2 * ds y.ofLp B.c))) = A.f y * B.t y
  · rw [← mul_assoc,← GA.f,muf a b,GA.t]; /-> ⊢ A.f y * B.f y * … = A.f y * (B.f y * (3 / B.s + -2 / B.s ^ 2 * ds y.ofLp B.c)) -/ ring
  --> ⊢ (mu A B).m * ((1 + 0 * (ds (mu A B).c A.c + 3 * (mu A B).s / 2)) * (3 / B.s + -2 / B.s ^ 2 * (ds (mu A B).c B.c + 3 * (mu A B).s / 2)) + 0 * (-2 / B.s ^ 2) * (3 * (mu A B).s ^ 2 / 2 + (mu A B).s * (ds (mu A B).c A.c + ds (mu A B).c B.c - ds A.c B.c))) = t1 A B
  · rw [(mud a b).1,(mud a b).2]; simp only [mu,t1]; field_simp; /-> ⊢ ov A B * (((A.s + B.s) ^ 2 * 2 + 0 * A.s * (A.s * ds A.c B.c * 2 + B.s * (A.s + B.s) * 3)) * ((A.s + B.s) ^ 2 * 3 + -(B.s * ds A.c B.c * 2 + A.s * (A.s + B.s) * 3)) + -(0 * A.s * (A.s + B.s) * 2 * (A.s * B.s * (A.s + B.s) * 3 + ds A.c B.c * 2 * (A.s ^ 2 + B.s ^ 2 - (A.s + B.s) ^ 2)))) = ov A B * B.s * (A.s + B.s) ^ 2 * 2 * ((A.s + B.s) * 3 - ds A.c B.c * 2) -/ ring
lemma t2h : HI (fun y => A.t y*B.t y) (t2 A B) := by
  refine ((mom3 (mup a b) (mu A B).c A.c B.c (3/A.s) (-2/A.s^2) (3/B.s) (-2/B.s^2)).mul (mu A B).m).cg (fun y => ?_) ?_
  --> y : Space
  --> ⊢ (mu A B).m * (gk (mu A B).s (ds y.ofLp (mu A B).c) * ((3 / A.s + -2 / A.s ^ 2 * ds y.ofLp A.c) * (3 / B.s + -2 / B.s ^ 2 * ds y.ofLp B.c))) = A.t y * B.t y
  · rw [← mul_assoc,← GA.f,muf a b,GA.t,GA.t]; /-> ⊢ A.f y * B.f y * … = A.f y * (3 / A.s + -2 / A.s ^ 2 * ds y.ofLp A.c) * (B.f y * (3 / B.s + -2 / B.s ^ 2 * ds y.ofLp B.c)) -/ ring
  --> ⊢ (mu A B).m * ((3 / A.s + -2 / A.s ^ 2 * (ds (mu A B).c A.c + 3 * (mu A B).s / 2)) * (3 / B.s + -2 / B.s ^ 2 * (ds (mu A B).c B.c + 3 * (mu A B).s / 2)) + -2 / A.s ^ 2 * (-2 / B.s ^ 2) * (3 * (mu A B).s ^ 2 / 2 + (mu A B).s * (ds (mu A B).c A.c + ds (mu A B).c B.c - ds A.c B.c))) = t2 A B
  · rw [(mud a b).1,(mud a b).2]; simp only [mu,t2]; field_simp; /-> ⊢ ov A B * ((3 * (A.s + B.s) ^ 2 + -(A.s * 2 * ds A.c B.c + 3 * B.s * (A.s + B.s))) * (3 * (A.s + B.s) ^ 2 + -(2 * B.s * ds A.c B.c + 3 * A.s * (A.s + B.s))) + 2 * (A.s + B.s) * (3 * A.s * B.s * (A.s + B.s) + 2 * ds A.c B.c * (A.s ^ 2 + B.s ^ 2 - (A.s + B.s) ^ 2))) = ov A B * A.s * B.s * ((A.s + B.s) * ((A.s + B.s) * 15 - ds A.c B.c * 20) + ds A.c B.c ^ 2 * 4) -/ ring
lemma ker2 {s} (h : 0<s) : HI (fun z : Space×Space => gk s (ds z.1 z.2)*(A.f z.1*B.f z.2)) (A.m*B.m*gk (s+A.s+B.s) (ds A.c B.c)) := by
  have i := (gkb h (a:=fun z : Space×Space => z.1) (b:=fun z => z.2) (by fun_prop) (by fun_prop)).im ((Gh a).prod (Gh b)).1
  --> i : Integrable (fun x => gk s (ds x.1.ofLp x.2.ofLp) * (A.f x.1 * B.f x.2)) volume
  refine ⟨i,(integral_prod _ i).trans ((ovh (B:=⟨B.c,s+B.s,B.m⟩) a (add_pos h b)).cg (fun y => Eq.symm ?_) ?_).2⟩
  --> y : Space
  --> ⊢ ∫ (y_1 : Space), gk s (ds (y, y_1).1.ofLp (y, y_1).2.ofLp) * (A.f (y, y_1).1 * B.f (y, y_1).2) = A.f y * { c := B.c, s := s + B.s, m := B.m }.f y
  · refine (((ovh (A:=⟨y,s,1⟩) h b).mul (A.f y)).cg (fun z => ?_) ?_).2
    --> z : Space
    --> ⊢ A.f y * ({ c := y.ofLp, s := s, m := 1 }.f z * B.f z) = gk s (ds (y, z).1.ofLp (y, z).2.ofLp) * (A.f (y, z).1 * B.f (y, z).2)
    · simp only [GA.f]; rw [dsc z y]; /-> ⊢ A.m * gk A.s (ds y.ofLp A.c) * (1 * gk s (ds y.ofLp z.ofLp) * (B.m * gk B.s (ds z.ofLp B.c))) = gk s (ds y.ofLp z.ofLp) * (A.m * gk A.s (ds y.ofLp A.c) * (B.m * gk B.s (ds z.ofLp B.c))) -/ ring
    --> ⊢ A.f y * ov { c := y.ofLp, s := s, m := 1 } B = A.f y * { c := B.c, s := s + B.s, m := B.m }.f y
    · simp [GA.f,ov]
  --> ⊢ ov A { c := B.c, s := s + B.s, m := B.m } = A.m * B.m * gk (s + A.s + B.s) (ds A.c B.c)
  · simp only [ov]; /-> ⊢ A.m * B.m * gk (A.s + (s + B.s)) (ds A.c B.c) = A.m * B.m * gk (s + A.s + B.s) (ds A.c B.c) -/ ring_nf
end
def by0 (x : ℝ) := … (left out)
def cb (A B : GA) := A.m*B.m*(2/√(π*(A.s+B.s))*by0 (ds A.c B.c/(A.s+B.s)))
lemma cbc (A B) : cb A B=cb B A := by rw [cb,cb,dsc,add_comm,mul_comm A.m]
lemma bsub {s} (h : 0<s) (d) : IntegrableOn (fun t => √(π*(1/t^2))^3*gk (1/t^2+s) d) (Set.Ioi 0) ∧ ∫ t in Set.Ioi 0, √(π*(1/t^2))^3*gk (1/t^2+s) d=by0 (d/s)/√s := by
  let B (u : ℝ) := ∫ t in (0:ℝ)..u, exp (-(d/s)*t^2)
  have b (u) : HasDerivAt B (exp (-(d/s)*u^2)) u := (Continuous.integral_hasStrictDerivAt (f:=fun t => exp (-(d/s)*t^2)) (by fun_prop) 0 u).hasDerivAt
  have D (t : ℝ) := ((b _).comp t (((hasDerivAt_id' t).mul_const √s).fun_div ((((hasDerivAt_pow 2 t).mul_const s).const_add 1).sqrt (by positivity)) (by positivity))).div_const √s
  --> D : ∀ (t : ℝ), HasDerivAt (fun x => (B ∘ fun y => y * √s / √(1 + y ^ 2 * s)) x / √s) (rexp (-(d / s) * (t * √s / √(1 + t ^ 2 * s)) ^ 2) * ((1 * √s * √(1 + t ^ 2 * s) - t * √s * (↑2 * t ^ (2 - 1) * s / (2 * √(1 + t ^ 2 * s)))) / √(1 + t ^ 2 * s) ^ 2) / √s) t
  have q {t : ℝ} (ht : 0<t) : √(1/t^2+s)=√(1+t^2*s)/t := by
    rw [show 1/t^2+s=(1+t^2*s)/t^2 by field_simp,sqrt_div (by positivity),sqrt_sq ht.le]
  have E : ∀ t ∈ Set.Ioi (0:ℝ), HasDerivAt (fun t => B (t*√s/√(1+t^2*s))/√s) (√(π*(1/t^2))^3*gk (1/t^2+s) d) t := fun t (ht : 0<t) => (D t).congr_deriv (by
    --> t : ℝ;  ht : 0 < t
    --> ⊢ rexp (-(d / s) * (t * √s / √(1 + t ^ 2 * s)) ^ 2) * ((1 * √s * √(1 + t ^ 2 * s) - t * √s * (↑2 * t ^ (2 - 1) * s / (2 * √(1 + t ^ 2 * s)))) / √(1 + t ^ 2 * s) ^ 2) / √s = …
    have p : 0<1+t^2*s := by positivity
    have : -(d/s)*(t*√s/√(1+t^2*s))^2= -d/(1/t^2+s) := by rw [div_pow,mul_pow,sq_sqrt h.le,sq_sqrt p.le]; /-> ⊢ -(d / s) * (t ^ 2 * s / (1 + t ^ 2 * s)) = -d / (1 / t ^ 2 + s) -/ field_simp
    rw [this,gk,sqrt_mul pi_pos.le,sqrt_mul pi_pos.le,q ht,sqrt_div zero_le_one,sqrt_sq ht.le,sqrt_one]
    --> ⊢ rexp (-d / (1 / t ^ 2 + s)) * … / √s = (√π * (1 / t)) ^ 3 * (rexp (-d / (1 / t ^ 2 + s)) / (√π * (√(1 + t ^ 2 * s) / t)) ^ 3)
    have r := sq_sqrt p.le; have r0 := sqrt_pos.2 p
    --> r : √(1 + t ^ 2 * s) ^ 2 = 1 + t ^ 2 * s;  r0 : 0 < √(1 + t ^ 2 * s)
    generalize √(1+t^2*s)=R at *
    --> R : ℝ;  this : -(d / s) * (t * √s / R) ^ 2 = -d / (1 / t ^ 2 + s);  r : R ^ 2 = 1 + t ^ 2 * s
    --> r0 : 0 < R
    --> ⊢ rexp (-d / (1 / t ^ 2 + s)) * ((1 * √s * R - t * √s * (↑2 * t ^ (2 - 1) * s / (2 * R))) / R ^ 2) / √s = (√π * (1 / t)) ^ 3 * (rexp (-d / (1 / t ^ 2 + s)) / (√π * (R / t)) ^ 3)
    generalize exp _=e
    --> e : ℝ  ⊢ e * … / √s = (√π * (1 / t)) ^ 3 * (e / (√π * (R / t)) ^ 3)
    norm_num; field_simp; rw [r]; /-> ⊢ e * (1 + t ^ 2 * s - t ^ 2 * s) = e -/ ring)
  have L : Filter.Tendsto (fun t => B (t*√s/√(1+t^2*s))/√s) .atTop (nhds (B 1/√s)) := by
    refine ((b 1).continuousAt.tendsto.comp ?_).div_const _
    --> ⊢ Filter.Tendsto (fun t => t * √s / √(1 + t ^ 2 * s)) Filter.atTop (nhds 1)
    have := (tendsto_const_nhds (x:=√s)).div ((((tendsto_const_nhds (x:=(1:ℝ))).div_atTop (Filter.tendsto_pow_atTop two_ne_zero)).add_const s).sqrt) (by positivity)
    --> this : Filter.Tendsto ((fun x => √s) / fun x => √(1 / x ^ 2 + s)) Filter.atTop (nhds (√s / √(0 + s)))
    rw [zero_add,div_self (by positivity)] at this
    --> this : Filter.Tendsto ((fun x => √s) / fun x => √(1 / x ^ 2 + s)) Filter.atTop (nhds 1)
    refine this.congr' ?_
    --> ⊢ ((fun x => √s) / fun x => √(1 / x ^ 2 + s)) =ᶠ[Filter.atTop] fun t => t * √s / √(1 + t ^ 2 * s)
    filter_upwards [Filter.eventually_gt_atTop 0] with t ht
    --> t : ℝ;  ht : 0 < t  ⊢ ((fun x => √s) / fun x => √(1 / x ^ 2 + s)) t = t * √s / √(1 + t ^ 2 * s)
    simp only [Pi.div_apply,q ht]; /-> ⊢ √s / (√(1 + t ^ 2 * s) / t) = t * √s / √(1 + t ^ 2 * s) -/ field_simp
  have P : ∀ t ∈ Set.Ioi (0:ℝ), 0≤√(π*(1/t^2))^3*gk (1/t^2+s) d := fun t _ => by unfold gk; /-> t : ℝ;  x✝ : t ∈ Set.Ioi 0  ⊢ 0 ≤ √(π * (1 / t ^ 2)) ^ 3 * (rexp (-d / (1 / t ^ 2 + s)) / √(π * (1 / t ^ 2 + s)) ^ 3) -/ positivity
  refine ⟨integrableOn_Ioi_deriv_of_nonneg (D 0).continuousAt.continuousWithinAt E P L,(integral_Ioi_of_hasDerivAt_of_nonneg (D 0).continuousAt.continuousWithinAt E P L).trans ?_⟩
  --> ⊢ B 1 / √s - (B ∘ fun y => y * √s / √(1 + y ^ 2 * s)) 0 / √s = by0 (d / s) / √s
  simp [B,by0]
lemma coul {α : Type} [MeasureSpace α] [SFinite (volume : Measure α)] {ρ r : α → ℝ} {s d} (h : 0<s) (m : Measurable ρ) (n : Measurable r) (p : ∀ x, 0≤ρ x) (q : ∀ x, 0≤r x) (k : ∀ u>0, HI (fun x => gk u (r x^2)*ρ x) (gk (u+s) d)) : HI (fun x => ρ x/r x) (2/√(π*s)*by0 (d/s)) := by
  have K : ∀ᵐ t ∂volume.restrict (Set.Ioi (0:ℝ)), HI (fun x => exp (-r x^2*t^2)*ρ x) (√(π*(1/t^2))^3*gk (1/t^2+s) d) := by
    filter_upwards [ae_restrict_mem measurableSet_Ioi] with t (ht : 0<t)
    --> t : ℝ;  ht : 0 < t
    refine ((k (1/t^2) (by positivity)).mul _).cg (fun x => ?_) rfl
    --> x : α  ⊢ √(π * (1 / t ^ 2)) ^ 3 * (gk (1 / t ^ 2) (r x ^ 2) * ρ x) = rexp (-r x ^ 2 * t ^ 2) * ρ x
    unfold gk; /-> ⊢ √(π * (1 / t ^ 2)) ^ 3 * (rexp (-r x ^ 2 / (1 / t ^ 2)) / √(π * (1 / t ^ 2)) ^ 3 * ρ x) = rexp (-r x ^ 2 * t ^ 2) * ρ x -/ field_simp
  have I : Integrable (Function.uncurry fun t x => exp (-r x^2*t^2)*ρ x) ((volume.restrict (Set.Ioi (0:ℝ))).prod volume) := by
    refine (integrable_prod_iff (Measurable.aestronglyMeasurable (by fun_prop))).2 ⟨K.mono fun _ h => h.1,Integrable.congr (bsub h d).1 (K.mono fun t h => h.2.symm.trans ?_)⟩
    --> t : ℝ
    --> h : HI (fun x => rexp (-r x ^ 2 * t ^ 2) * ρ x) (√(π * (1 / t ^ 2)) ^ 3 * gk (1 / t ^ 2 + s) d)
    --> ⊢ ∫ (x : α), (fun x => rexp (-r x ^ 2 * t ^ 2) * ρ x) x = (fun x => ∫ (y : α), ‖Function.uncurry (fun t x => rexp (-r x ^ 2 * t ^ 2) * ρ x) (x, y)‖) t
    ic x; /-> x : α  ⊢ rexp (-r x ^ 2 * t ^ 2) * ρ x = ‖Function.uncurry (fun t x => rexp (-r x ^ 2 * t ^ 2) * ρ x) (t, x)‖ -/ exact (norm_of_nonneg (mul_nonneg (exp_pos _).le (p x))).symm
  have J : HI (fun x => ∫ t in Set.Ioi 0, exp (-r x^2*t^2)*ρ x) (by0 (d/s)/√s) := ⟨I.integral_prod_right,by rw [← integral_integral_swap I,← (bsub h d).2]; /-> ⊢ ∫ (x : ℝ) in Set.Ioi 0, ∫ (y : α), rexp (-r y ^ 2 * x ^ 2) * ρ y = ∫ (t : ℝ) in Set.Ioi 0, √(π * (1 / t ^ 2)) ^ 3 * gk (1 / t ^ 2 + s) d -/ exact integral_congr_ae (K.mono fun _ h => h.2)⟩
  refine (J.mul (2/√π)).cg (fun x => ?_) ?_
  --> x : α  ⊢ 2 / √π * ∫ (t : ℝ) in Set.Ioi 0, rexp (-r x ^ 2 * t ^ 2) * ρ x = ρ x / r x
  · rw [integral_mul_const,integral_gaussian_Ioi,sqrt_div pi_pos.le,sqrt_sq (q x)]; /-> ⊢ 2 / √π * (√π / r x / 2 * ρ x) = ρ x / r x -/ field_simp
  --> ⊢ 2 / √π * (by0 (d / s) / √s) = 2 / √(π * s) * by0 (d / s)
  · rw [sqrt_mul pi_pos.le]; /-> ⊢ 2 / √π * (by0 (d / s) / √s) = 2 / (√π * √s) * by0 (d / s) -/ ring
lemma cb1 {A : GA} (a : 0<A.s) (z : Space) (m : ℝ) : HI (fun y => m/‖y-z‖*A.f y) (cb A ⟨z,0,m⟩) := by
  refine ((coul (ρ:=fun y : Space => gk A.s (ds y A.c)) (r:=fun y => ‖y-z‖) (d:=ds A.c z) a (by unfold gk ds; fun_prop) (by fun_prop) (fun _ => gk0 ..) (fun _ => norm_nonneg _) fun u h => ?_).mul (A.m*m)).cg (fun y => by unfold GA.f; ring) (by simp [cb])
  --> u : ℝ;  h : u > 0
  --> ⊢ HI (fun x => gk u (‖x - z‖ ^ 2) * gk A.s (ds x.ofLp A.c)) (gk (u + A.s) (ds A.c z.ofLp))
  exact (ovh (A:=⟨z,u,1⟩) (B:=⟨A.c,A.s,1⟩) h a).cg (by simp [GA.f,dsn]) (by simp [ov,dsc A.c])
lemma cb2 {A B : GA} (a : 0<A.s) (b : 0<B.s) : HI (fun z : Space×Space => 1/‖z.1-z.2‖*(A.f z.1*B.f z.2)) (cb A B) := by
  refine ((coul (ρ:=fun z : Space×Space => gk A.s (ds z.1 A.c)*gk B.s (ds z.2 B.c)) (r:=fun z => ‖z.1-z.2‖) (d:=ds A.c B.c) (add_pos a b) (by unfold gk ds; fun_prop) (by fun_prop) (fun _ => by unfold gk; positivity) (fun _ => norm_nonneg _) fun u h => ?_).mul (A.m*B.m)).cg (fun y => by unfold GA.f; ring) rfl
  --> u : ℝ;  h : u > 0
  --> ⊢ HI (fun x => gk u (‖x.1 - x.2‖ ^ 2) * (gk A.s (ds x.1.ofLp A.c) * gk B.s (ds x.2.ofLp B.c))) (gk (u + (A.s + B.s)) (ds A.c B.c))
  exact (ker2 (A:=⟨A.c,A.s,1⟩) (B:=⟨B.c,B.s,1⟩) a b h).cg (by simp [GA.f,dsn]) (by simp [add_assoc])

end
section
section
variable {α β : Type} [MeasureSpace α] [MeasureSpace β] [SFinite (volume : Measure α)] [SFinite (volume : Measure β)]
structure PD (p : α → ℝ) : Prop where
  h : HI p 1
  m : Measurable p
  p : ∀ x, 0≤p x
lemma PD.prod {p : α → ℝ} {q : β → ℝ} (a : PD p) (b : PD q) : PD fun z : α×β => p z.1*q z.2 :=
  ⟨by simpa using a.h.prod b.h,(a.m.comp measurable_fst).mul (b.m.comp measurable_snd),fun _ => mul_nonneg (a.p _) (b.p _)⟩
def Ex (p f : α → ℝ) := ∫ x, f x*p x
lemma exh {p f : α → ℝ} (h : PD p) (b : BM f) : HI (fun x => f x*p x) (Ex p f) := .of (b.im h.h.1)
lemma exb {q : β → ℝ} {F : α×β → ℝ} (k : PD q) (b : BM F) : BM fun x => Ex q fun y => F (x,y) := by
  obtain ⟨m,C,h⟩ := b
  --> m : Measurable F;  C : ℝ;  h : ∀ (x : α × β), ‖F x‖ ≤ C
  exact ⟨((m.mul (k.m.comp measurable_snd)).stronglyMeasurable.integral_prod_right' (ν:=volume)).measurable,∫ y, C*‖q y‖,fun x => norm_integral_le_of_norm_le (k.h.1.norm.const_mul C) (.of_forall fun y => norm_mul_le_of_le (h _) le_rfl)⟩
lemma ex1 {p : α → ℝ} {q : β → ℝ} (a : PD p) (b : PD q) {F : α×β → ℝ} (f : BM F) : HI (fun x => (Ex q fun y => F (x,y))*p x) (Ex (fun z => p z.1*q z.2) F) := by
  have i := (exh (a.prod b) f).1
  --> i : Integrable (fun x => F x * (p x.1 * q x.2)) volume
  refine HI.cg ⟨i.integral_prod_left,(integral_prod _ i).symm⟩ (fun x => ?_) rfl
  --> x : α  ⊢ ∫ (y : β), F (x, y) * (p (x, y).1 * q (x, y).2) = (Ex q fun y => F (x, y)) * p x
  rw [Ex,← integral_mul_const]; ic y; /-> y : β  ⊢ F (x, y) * (p (x, y).1 * q (x, y).2) = F (x, y) * q y * p x -/ ring
lemma ex2 {p : α → ℝ} {q : β → ℝ} (a : PD p) (b : PD q) {F : α×β → ℝ} (f : BM F) : HI (fun y => (Ex p fun x => F (x,y))*q y) (Ex (fun z => p z.1*q z.2) F) := by
  have i := (exh (a.prod b) f).1
  --> i : Integrable (fun x => F x * (p x.1 * q x.2)) volume
  refine HI.cg ⟨i.integral_prod_right,(integral_prod_symm _ i).symm⟩ (fun x => ?_) rfl
  --> x : β  ⊢ ∫ (x_1 : α), F (x_1, x) * (p (x_1, x).1 * q (x_1, x).2) = (Ex p fun x_1 => F (x_1, x)) * q x
  rw [Ex,← integral_mul_const]; ic y; /-> y : α  ⊢ F (y, x) * (p (y, x).1 * q (y, x).2) = F (y, x) * p y * q x -/ ring
def PI (p f g : α → ℝ) := Ex p (fun x => f x^2)-Ex p f^2≤Ex p g
lemma efs {p : α → ℝ} {q : β → ℝ} (a : PD p) (b : PD q) {F G H : α×β → ℝ} (f : BM F) (g : BM G) (h : BM H) (u : ∀ y, PI p (fun x => F (x,y)) fun x => G (x,y)) (v : ∀ x, PI q (fun y => F (x,y)) fun y => H (x,y)) : PI (fun z => p z.1*q z.2) F fun z => G z+H z := by
  let A x := Ex q fun y => F (x,y)
  let m := Ex (fun z => p z.1*q z.2) F
  have B : BM fun x => A x-m := (exb b f).sub (.const m)
  have m1 : HI (fun x => A x*p x) m := ex1 a b f
  have V := exh a B.sq
  --> V : HI (fun x => (A x - m) ^ 2 * p x) (Ex p fun x => (A x - m) ^ 2)
  have C := f.mul (B.comp measurable_fst)
  --> C : BM fun x => F x * (A x.1 - m)
  have k (y) : 2*Ex p (fun x => F (x,y)*(A x-m))-Ex p (fun x => (A x-m)^2)≤Ex p fun x => G (x,y) := by
    have fy := f.comp (measurable_prodMk_right (y:=y))
    --> fy : BM fun x => F (x, y)
    have u := u y; unfold PI at u
    --> u : (Ex p fun x => (fun x => F (x, y)) x ^ 2) - (Ex p fun x => F (x, y)) ^ 2 ≤ Ex p fun x => G (x, y)
    have e := exh a fy
    --> e : HI (fun x => F (x, y) * p x) (Ex p fun x => F (x, y))
    generalize Ex p (fun x => F (x,y))=c at u e
    --> c : ℝ;  u : (Ex p fun x => (fun x => F (x, y)) x ^ 2) - c ^ 2 ≤ Ex p fun x => G (x, y)
    --> e : HI (fun x => F (x, y) * p x) c
    have := (((exh a (fy.mul B)).mul 2).add (e.mul (2*c))).le ((((exh a fy.sq).add V).add (a.h.mul (c^2-2*c*m))).add (m1.mul (2*c))) fun x => by linear_combination mul_nonneg (sq_nonneg (F (x,y)-c-(A x-m))) (a.p x)
    --> this : (2 * Ex p fun x => F (x, y) * (A x - m)) + 2 * c * c ≤ ((Ex p fun x => F (x, y) ^ 2) + Ex p fun x => (A x - m) ^ 2) + (c ^ 2 - 2 * c * m) * 1 + 2 * c * m
    linarith
  have k1 := (((ex2 a b C).mul 2).sub (b.h.mul (Ex p fun x => (A x-m)^2))).le (ex2 a b g) fun y => by linear_combination mul_le_mul_of_nonneg_right (k y) (b.p y)
  --> k1 : (2 * Ex (fun z => p z.1 * q z.2) fun x => F x * (A x.1 - m)) - (Ex p fun x => (A x - m) ^ 2) * 1 ≤ Ex (fun z => p z.1 * q z.2) G
  have k2 := ((V.add (m1.mul m)).sub (a.h.mul (m^2))).le (ex1 a b C) fun x => by
    --> x : α
    --> ⊢ (A x - m) ^ 2 * p x + m * (A x * p x) - m ^ 2 * p x ≤ (Ex q fun y => F (x, y) * (A (x, y).1 - m)) * p x
    have : Ex q (fun y => F (x,y)*(A x-m))=A x*(A x-m) := by simp only [Ex,mul_right_comm _ (A x-m),integral_mul_const]; /-> ⊢ (∫ (a : β), F (x, a) * q a) * (A x - m) = A x * (A x - m) -/ rfl
    simp only [this]; /-> ⊢ (A x - m) ^ 2 * p x + m * (A x * p x) - m ^ 2 * p x ≤ A x * (A x - m) * p x -/ linarith
  --> k2 : (Ex p fun x => (A x - m) ^ 2) + m * m - m ^ 2 * 1 ≤ Ex (fun z => p z.1 * q z.2) fun x => F x * (A x.1 - m)
  have k3 := ((ex1 a b f.sq).sub ((V.add (m1.mul (2*m))).sub (a.h.mul (m^2)))).le (ex1 a b h) fun x => by
    --> x : α
    --> ⊢ (Ex q fun y => F (x, y) ^ 2) * p x - ((A x - m) ^ 2 * p x + 2 * m * (A x * p x) - m ^ 2 * p x) ≤ (Ex q fun y => H (x, y)) * p x
    simp only [A]; /-> ⊢ (Ex q fun y => F (x, y) ^ 2) * p x - (((Ex q fun y => F (x, y)) - m) ^ 2 * p x + 2 * m * ((Ex q fun y => F (x, y)) * p x) - m ^ 2 * p x) ≤ (Ex q fun y => H (x, y)) * p x -/ linear_combination mul_le_mul_of_nonneg_right (v x) (a.p x)
  --> k3 : (Ex (fun z => p z.1 * q z.2) fun x => F x ^ 2) - ((Ex p fun x => (A x - m) ^ 2) + 2 * m * m - m ^ 2 * 1) ≤ Ex (fun z => p z.1 * q z.2) H
  have k4 := ((exh (a.prod b) g).add (exh (a.prod b) h)).le (exh (a.prod b) (g.add h)) fun x => by linarith
  --> k4 : Ex (fun z => p z.1 * q z.2) G + Ex (fun z => p z.1 * q z.2) H ≤ Ex (fun z => p z.1 * q z.2) fun x => G x + H x
  change _-m^2≤_; /-> ⊢ (Ex (fun z => p z.1 * q z.2) fun x => F x ^ 2) - m ^ 2 ≤ Ex (fun z => p z.1 * q z.2) fun z => G z + H z -/ linarith
end
lemma g1p {s} (h : 0<s) : PD (g1 s) := ⟨g1h h,by unfold g1; fun_prop,g10 s⟩
lemma po1 {s} (h : 0<s) {f g : ℝ → ℝ} (a : BM f) (b : BM g) (d : ∀ x, HasDerivAt f (g x) x) : PI (g1 s) f fun x => s/2*g x^2 := by
  let q := dslope f 0
  have e (x) : x*q x=f x-f 0 := by simpa using sub_smul_dslope f 0 x
  have q0 : q 0=g 0 := by simp [q,(d 0).deriv]
  have qx {x} (n : x≠0) : q x=(f x-f 0)/x := by rw [← e]; /-> ⊢ q x = x * q x / x -/ field_simp
  have c : Continuous q := continuousOn_univ.1 ((continuousOn_dslope Filter.univ_mem).2 ⟨fun x _ => (d x).continuousAt.continuousWithinAt,(d 0).differentiableAt⟩)
  have Q : BM q := ⟨c.measurable,b.2.imp fun C k x => by
    --> C : ℝ;  k : ∀ (x : ℝ), ‖g x‖ ≤ C;  x : ℝ  ⊢ ‖q x‖ ≤ C
    by_cases n : x=0
    --> n : x = 0
    · rw [n,q0]; /-> ⊢ ‖g 0‖ ≤ C -/ exact k 0
    --> n : ¬x = 0
    rw [qx n,norm_div,div_le_iff₀ (norm_pos_iff.2 n)]
    --> ⊢ ‖f x - f 0‖ ≤ C * ‖x‖
    simpa using convex_univ.norm_image_sub_le_of_norm_hasDerivWithin_le (fun x _ => (d x).hasDerivWithinAt) (fun x _ => k x) (Set.mem_univ 0) (Set.mem_univ x)⟩
  have H := a.sub (.const (f 0)); have P := g1p h
  --> H : BM fun x => f x - f 0;  P : PD (g1 s)
  have D (x) : HasDerivAt (fun x => (f x-f 0)*q x*g1 s x) ((2*q x*g x-q x^2-2/s*(f x-f 0)^2)*g1 s x) x := by
    by_cases n : x=0
    --> n : x = 0
    · subst n; rw [hasDerivAt_iff_tendsto_slope]
      --> ⊢ Filter.Tendsto (slope … 0) (nhdsWithin 0 {0}ᶜ) (nhds ((2 * q 0 * g 0 - q 0 ^ 2 - 2 / s * (f 0 - f 0) ^ 2) * g1 s 0))
      rw [show 2*q 0*g 0-q 0^2-2/s*(f 0-f 0)^2=q 0*q 0 by rw [q0]; /-> ⊢ 2 * g 0 * g 0 - g 0 ^ 2 - 2 / s * (f 0 - f 0) ^ 2 = g 0 * g 0 -/ ring]
      --> ⊢ Filter.Tendsto (slope (fun x => (f x - f 0) * q x * g1 s x) 0) (nhdsWithin 0 {0}ᶜ) (nhds (q 0 * q 0 * g1 s 0))
      refine (((c.mul c).continuousAt.mul (g1d s 0).continuousAt).tendsto.mono_left nhdsWithin_le_nhds).congr' ?_
      --> ⊢ q * q * g1 s =ᶠ[nhdsWithin 0 {0}ᶜ] slope (fun x => (f x - f 0) * q x * g1 s x) 0
      filter_upwards [self_mem_nhdsWithin] with x (n : x≠0)
      --> n : x ≠ 0  ⊢ (q * q * g1 s) x = slope (fun x => (f x - f 0) * q x * g1 s x) 0 x
      simp [slope_def_field,← e]; /-> ⊢ q x * q x * g1 s x = x * q x * q x * g1 s x / x -/ field_simp
    --> n : ¬x = 0
    · refine ((((((d x).sub_const (f 0)).fun_pow 2).fun_div (hasDerivAt_id' x) n).fun_mul (g1d s x)).congr_deriv ?_).congr_of_eventuallyEq ?_
      --> ⊢ (↑2 * (f x - f 0) ^ (2 - 1) * g x * x - (f x - f 0) ^ 2 * 1) / x ^ 2 * g1 s x + (f x - f 0) ^ 2 / x * (-2 * x / s * g1 s x) = … * g1 s x
      · rw [qx n]; norm_num; field_simp; /-> ⊢ (f x - f 0) * g1 s x * ((2 * g x * x - (f x - f 0)) * s + -(2 * (f x - f 0) * x ^ 2)) = (f x - f 0) * g1 s x * ((2 * g x * x - (f x - f 0)) * s - 2 * (f x - f 0) * x ^ 2) -/ ring
      --> ⊢ (fun x => (f x - f 0) * q x * g1 s x) =ᶠ[nhds x] fun i => (f i - f 0) ^ 2 / i * g1 s i
      · filter_upwards [eventually_ne_nhds n] with y n; rw [qx n]; /-> y : ℝ;  n : y ≠ 0  ⊢ (f y - f 0) * ((f y - f 0) / y) * g1 s y = (f y - f 0) ^ 2 / y * g1 s y -/ ring
  have I := (exh P (((((BM.const 2).mul Q).mul b).sub Q.sq).sub ((BM.const (2/s)).mul H.sq))).1
  --> I : Integrable (fun x => (2 * q x * g x - q x ^ 2 - 2 / s * (f x - f 0) ^ 2) * g1 s x) volume
  have J : HI _ 0 := ⟨I,integral_eq_zero_of_hasDerivAt_of_integrable D I (exh P (H.mul Q)).1⟩
  --> J : HI (fun x => (2 * q x * g x - q x ^ 2 - 2 / s * (f x - f 0) ^ 2) * g1 s x) 0
  have := ((((J.mul (s/2)).add (exh P a.sq)).sub ((exh P a).mul (2*f 0))).add (P.h.mul (f 0^2))).le (exh P ((BM.const (s/2)).mul b.sq)) fun x => by
    --> x : ℝ
    --> ⊢ s / 2 * ((2 * q x * g x - q x ^ 2 - 2 / s * (f x - f 0) ^ 2) * g1 s x) + f x ^ 2 * g1 s x - 2 * f 0 * (f x * g1 s x) + f 0 ^ 2 * g1 s x ≤ s / 2 * g x ^ 2 * g1 s x
    have := mul_nonneg h.le (mul_nonneg (sq_nonneg (q x-g x)) (P.p x))
    --> this : 0 ≤ s * ((q x - g x) ^ 2 * g1 s x)
    field_simp; /-> ⊢ g1 s x * (s * q x * (2 * g x - q x) - 2 * (f x - f 0) ^ 2 + 2 * f x ^ 2 - 2 ^ 2 * f x * f 0 + 2 * f 0 ^ 2) ≤ s * g x ^ 2 * g1 s x -/ linarith
  --> this : (s / 2 * 0 + Ex (g1 s) fun x => f x ^ 2) - 2 * f 0 * Ex (g1 s) f + f 0 ^ 2 * 1 ≤ Ex (g1 s) fun x => s / 2 * g x ^ 2
  unfold PI; /-> ⊢ (Ex (g1 s) fun x => f x ^ 2) - Ex (g1 s) f ^ 2 ≤ Ex (g1 s) fun x => s / 2 * g x ^ 2 -/ nlinarith [sq_nonneg (Ex (g1 s) f-f 0)]
def ek (k : Fin 3) : Space := EuclideanSpace.single k 1
def DR (u : Space → ℝ) (g : Fin 3 → H1) := ∀ k y, HasDerivAt (fun t : ℝ => u (y+t•ek k)) (g k y) 0
lemma DR.at {u g} (h : DR u g) (k) {T : ℝ → Space} (e : ∀ x t, T x+(t-x)•ek k=T t) (x) : HasDerivAt (fun t => u (T t)) (g k (T x)) x := by
  have := h k (T x); rw [← sub_self x] at this
  --> this : HasDerivAt (fun t => u (T x + t • ek k)) (HS.f (g k) (T x)) (x - x)
  simpa only [e] using this.comp_sub_const x x
lemma DR.sum {u : ℕ → H1} {g : ℕ → Fin 3 → H1} (n) (c : ℕ → ℝ) (h : ∀ p<n, DR (u p) (g p)) : DR (HS.f (∑ p ∈ range n, c p•u p)) fun k => ∑ p ∈ range n, c p•g p k := fun k y => by
  --> ⊢ HasDerivAt (fun t => (∑ p ∈ range n, c p • u p).f (y + t • ek k)) (HS.f ((fun k => ∑ p ∈ range n, c p • g p k) k) y) 0
  simp only [sum_ap,smul_ap]; /-> ⊢ HasDerivAt (fun t => ∑ i ∈ range n, c i * HS.f (u i) (y + t • ek k)) (∑ i ∈ range n, c i * HS.f (g i k) y) 0 -/ exact HasDerivAt.fun_sum fun p hp => (h p (mem_range.1 hp) k y).const_mul _
lemma po3 {u : H1} {g} (d : DR u g) {s} (h : 0<s) (c) : PI (fun y : Space => gk s (ds y c)) u fun y => s/2*∑ k, g k y^2 := by
  let T (z : ℝ×ℝ×ℝ) : Space := WithLp.toLp 2 (![z.1,z.2.1,z.2.2]+c)
  have M : MeasurePreserving T := by
    refine (PiLp.volume_preserving_toLp _).comp ((measurePreserving_add_right volume c).comp (f:=fun z : ℝ×ℝ×ℝ => ![z.1,z.2.1,z.2.2]) ?_)
    --> ⊢ MeasurePreserving (fun z => ![z.1, z.2.1, z.2.2]) volume volume
    have := (volume_preserving_piFinSuccAbove (fun _ : Fin 3 => ℝ) 0).symm.comp ((MeasurePreserving.id volume).prod (volume_preserving_finTwoArrow ℝ).symm)
    --> this : MeasurePreserving (⇑(MeasurableEquiv.piFinSuccAbove (fun x => ℝ) 0).symm ∘ Prod.map id ⇑MeasurableEquiv.finTwoArrow.symm) (volume.prod volume) volume
    refine Eq.subst (motive:=fun f : ℝ×ℝ×ℝ → Fin 3 → ℝ => MeasurePreserving f) ?_ this
    --> ⊢ ⇑(MeasurableEquiv.piFinSuccAbove (fun x => ℝ) 0).symm ∘ Prod.map id ⇑MeasurableEquiv.finTwoArrow.symm = fun z => ![z.1, z.2.1, z.2.2]
    funext z i; /-> z : ℝ × ℝ × ℝ;  i : Fin (2 + 1)  ⊢ (… ∘ …) z i = ![z.1, z.2.1, z.2.2] i -/ fin_cases i <;> rfl
  have P := g1p h
  --> P : PD (g1 s)
  have U (u : H1) := u.b.comp M.measurable
  --> U : ∀ (u : H1), BM fun x => HS.f u (T x)
  have G k := (BM.const (s/2)).mul (U (g k)).sq
  --> G : ∀ (k : Fin 3), BM fun x => s / 2 * HS.f (g k) (T x) ^ 2
  have l (x : ℝ) : Measurable fun y : ℝ×ℝ => (x,y) := by fun_prop
  have := efs P (P.prod P) (U u) (G 0) ((G 1).add (G 2)) (fun y => po1 h ((U _).comp (by fun_prop)) ((U _).comp (by fun_prop)) (d.at 0 fun _ _ => by ext i; fin_cases i <;> simp [T,ek,-Matrix.cons_add] <;> ring)) fun x =>
    efs P P ((U u).comp (l x)) ((G 1).comp (l x)) ((G 2).comp (l x))
    (fun y => po1 h ((U _).comp (by fun_prop)) ((U _).comp (by fun_prop)) (d.at 1 fun _ _ => by ext i; /-> x y : ℝ;  i : Fin 3  ⊢ (T (x, x✝¹, y) + (x✝ - x✝¹) • ek 1).ofLp i = (T (x, x✝, y)).ofLp i -/ fin_cases i <;> simp [T,ek,-Matrix.cons_add] <;> ring))
    (fun y => po1 h ((U _).comp (by fun_prop)) ((U _).comp (by fun_prop)) (d.at 2 fun _ _ => by ext i; /-> x y : ℝ;  i : Fin 3  ⊢ (T (x, y, x✝¹) + (x✝ - x✝¹) • ek 2).ofLp i = (T (x, y, x✝)).ofLp i -/ fin_cases i <;> simp [T,ek,-Matrix.cons_add] <;> ring))
  --> this : PI (fun z => g1 s z.1 * (g1 s z.2.1 * g1 s z.2.2)) (fun x => HS.f u (T x)) fun z => s / 2 * HS.f (g 0) (T z) ^ 2 + (s / 2 * HS.f (g 1) (T z) ^ 2 + s / 2 * HS.f (g 2) (T z) ^ 2)
  have E {f : Space → ℝ} (b : BM f) : Ex (fun z : ℝ×ℝ×ℝ => g1 s z.1*(g1 s z.2.1*g1 s z.2.2)) (fun z => f (T z))=Ex (fun y : Space => gk s (ds y c)) f :=
    (((HI.of (b.im (gkh h c).1)).comp M).cg (fun z => by congr 1; simp [gkp,Fin.prod_univ_three,T,mul_assoc,-Matrix.cons_add]) rfl).2
  rw [PI,← E u.b,← E u.b.sq,← E ((BM.const _).mul (.sum fun k _ => (g k).b.sq))]
  --> ⊢ (Ex (fun z => g1 s z.1 * (g1 s z.2.1 * g1 s z.2.2)) fun z => HS.f u (T z) ^ 2) - (Ex (fun z => g1 s z.1 * (g1 s z.2.1 * g1 s z.2.2)) fun z => HS.f u (T z)) ^ 2 ≤ Ex (fun z => g1 s z.1 * (g1 s z.2.1 * g1 s z.2.2)) fun z => s / 2 * ∑ i, HS.f (g i) (T z) ^ 2
  simpa only [PI,Fin.sum_univ_three,mul_add,add_assoc] using this
lemma ibp {u u' v v' : Space → ℝ} {k} (a : BM u) (b : BM u') (c : Integrable v) (d : Integrable v') (e : ∀ y, HasDerivAt (fun t : ℝ => u (y+t•ek k)) (u' y) 0) (f : ∀ y, HasDerivAt (fun t : ℝ => v (y+t•ek k)) (v' y) 0) : HI (fun y => u y*v' y+u' y*v y) 0 :=
  ((HI.of (a.im d)).add (.of (b.im c))).cg (fun _ => rfl) (eq_neg_iff_add_eq_zero.1 (integral_bilinear_hasLineDerivAt_right_eq_neg_left_of_integrable (B:=ContinuousLinearMap.mul ℝ ℝ) (f:=u) (g:=v) (f':=u') (g':=v') (v:=ek k) (b.im c) (a.im d) (a.im c) (fun y _ => e y) (fun y _ => f y)))
lemma cod (y : Space) (k) (c : ℝ) : HasDerivAt (fun t : ℝ => (y+t•ek k) k-c) 1 0 := …  -- left out, as it's much like another proof
lemma dsd (y : Space) (k c) : HasDerivAt (fun t : ℝ => ds (y+t•ek k : Space) c) (2*(y k-c k)) 0 := by
  have e (t : ℝ) : ds (y+t•ek k : Space) c=ds y c+t*(t+2*(y k-c k)) := by fin_cases k <;> simp [ds,ek] <;> ring
  simp only [e]; /-> ⊢ HasDerivAt (fun t => ds y.ofLp c + t * (t + 2 * (y.ofLp k - c k))) (2 * (y.ofLp k - c k)) 0 -/ exact (((hasDerivAt_id' _).fun_mul ((hasDerivAt_id' _).add_const _)).const_add _).congr_deriv (by simp)
lemma dsk (y c : Fin 3 → ℝ) (k) : (y k-c k)^2≤ds y c := by rw [dss]; /-> ⊢ (y k - c k) ^ 2 ≤ ∑ k, (y k - c k) ^ 2 -/ exact single_le_sum (f:=fun k => (y k-c k)^2) (fun _ _ => sq_nonneg _) (mem_univ k)
lemma hardy {u : H1} {g} (d : DR u g) (z : Space) {B : Space → ℝ} {v ε : ℝ} (hε : 0≤ε) (I : HI B v) (hb : ∀ y, y≠z → B y≤ε/ds y z*(u y*u y)) : v≤4*ε*∑ k, ip (g k) (g k) := by
  have K {e : ℝ} (h : 0<e) : ∫ y, min (B y) (ε*(1/(ds y z+e)*(u y*u y)))≤4*ε*∑ k, ip (g k) (g k) := by
    have p (y : Space) : 0<ds y z+e := by linarith [ds0 y z]
    have a : BM fun y : Space => 1/(ds y z+e) := ⟨by unfold ds; fun_prop,1/e,fun y => by rw [norm_of_nonneg (one_div_pos.2 (p y)).le]; gcongr; /-> y : Space  ⊢ e ≤ ds y.ofLp z.ofLp + e -/ linarith [ds0 y z]⟩
    have b k : BM fun y : Space => (y k-z k)/(ds y z+e) := ⟨by unfold ds; fun_prop,√(1/e),fun y => abs_le_sqrt (by
      --> k : Fin 3;  y : Space  ⊢ (fun y => (y.ofLp k - z.ofLp k) / (ds y.ofLp z.ofLp + e)) y ^ 2 ≤ 1 / e
      rw [div_pow,div_le_div_iff₀ (pow_pos (p y) 2) h]; /-> ⊢ (y.ofLp k - z.ofLp k) ^ 2 * e ≤ 1 * (ds y.ofLp z.ofLp + e) ^ 2 -/ nlinarith [dsk y z k,ds0 y z])⟩
    have J k := ibp (k:=k) (b k) (a.sub ((BM.const 2).mul (b k).sq)) (hip u u).1 ((hip u (g k)).mul 2).1
      (fun y => ((cod y k _).fun_div ((dsd y k z).add_const e) (p _).ne').congr_deriv (by have := p y; simp only [zero_smul,add_zero]; /-> k : Fin 3;  y : Space;  this : 0 < ds y.ofLp z.ofLp + e  ⊢ (1 * (ds y.ofLp z.ofLp + e) - (y.ofLp k - z.ofLp k) * (2 * (y.ofLp k - z.ofLp k))) / (ds y.ofLp z.ofLp + e) ^ 2 = 1 / (ds y.ofLp z.ofLp + e) - 2 * ((y.ofLp k - z.ofLp k) / (ds y.ofLp z.ofLp + e)) ^ 2 -/ field_simp))
      (fun y => ((d k y).fun_mul (d k y)).congr_deriv (by simp; /-> k : Fin 3;  y : Space  ⊢ HS.f (g k) y * HS.f u y + HS.f u y * HS.f (g k) y = 2 * (HS.f u y * HS.f (g k) y) -/ ring))
    --> J : ∀ (k : Fin 3), HI (fun y => (y.ofLp k - z.ofLp k) / (ds y.ofLp z.ofLp + e) * (2 * (HS.f u y * HS.f (g k) y)) + (1 / (ds y.ofLp z.ofLp + e) - 2 * ((y.ofLp k - z.ofLp k) / (ds y.ofLp z.ofLp + e)) ^ 2) * (HS.f u y * HS.f u y)) 0
    have L := (HI.of (a.im (hip u u).1))
    --> L : HI (fun x => 1 / (ds x.ofLp z.ofLp + e) * (HS.f u x * HS.f u x)) (∫ (x : Space), 1 / (ds x.ofLp z.ofLp + e) * (HS.f u x * HS.f u x))
    have := L.le (HI.sum (s:=univ) fun k _ => ((hip (g k) (g k)).mul 4).add ((J k).mul 2)) fun y => by
      --> y : Space
      --> ⊢ 1 / (ds y.ofLp z.ofLp + e) * (HS.f u y * HS.f u y) ≤ ∑ i, (4 * (HS.f (g i) y * HS.f (g i) y) + 2 * ((y.ofLp i - z.ofLp i) / (ds y.ofLp z.ofLp + e) * (2 * (HS.f u y * HS.f (g i) y)) + (1 / (ds y.ofLp z.ofLp + e) - 2 * ((y.ofLp i - z.ofLp i) / (ds y.ofLp z.ofLp + e)) ^ 2) * (HS.f u y * HS.f u y)))
      have s := sum_nonneg (s:=univ) fun k _ => sq_nonneg (2*g k y+(y k-z k)/(ds y z+e)*u y)
      --> s : 0 ≤ ∑ i, (2 * HS.f (g i) y + (y.ofLp i - z.ofLp i) / (ds y.ofLp z.ofLp + e) * HS.f u y) ^ 2
      have t : ∑ k, ((y k-z k)/(ds y z+e))^2≤1/(ds y z+e) := by
        simp only [div_pow,← sum_div,← dss]; have := p y; field_simp; /-> this : 0 < ds y.ofLp z.ofLp + e  ⊢ ds y.ofLp z.ofLp ≤ ds y.ofLp z.ofLp + e -/ linarith
      simp only [Fin.sum_univ_three] at s t ⊢
      --> s : 0 ≤ (2 * HS.f (g 0) y + (y.ofLp 0 - z.ofLp 0) / (ds y.ofLp z.ofLp + e) * HS.f u y) ^ 2 + (2 * HS.f (g 1) y + (y.ofLp 1 - z.ofLp 1) / (ds y.ofLp z.ofLp + e) * HS.f u y) ^ 2 + (2 * HS.f (g 2) y + (y.ofLp 2 - z.ofLp 2) / (ds y.ofLp z.ofLp + e) * HS.f u y) ^ 2
      --> t : ((y.ofLp 0 - z.ofLp 0) / (ds y.ofLp z.ofLp + e)) ^ 2 + ((y.ofLp 1 - z.ofLp 1) / (ds y.ofLp z.ofLp + e)) ^ 2 + ((y.ofLp 2 - z.ofLp 2) / (ds y.ofLp z.ofLp + e)) ^ 2 ≤ 1 / (ds y.ofLp z.ofLp + e)
      --> ⊢ (long)
      linear_combination s+5*u y^2*t
    --> this : ∫ (x : Space), 1 / (ds x.ofLp z.ofLp + e) * (HS.f u x * HS.f u x) ≤ ∑ i, (4 * ip (g i) (g i) + 2 * 0)
    simp only [mul_zero,add_zero,← mul_sum] at this
    --> this : ∫ (x : Space), 1 / (ds x.ofLp z.ofLp + e) * (HS.f u x * HS.f u x) ≤ 4 * ∑ i, ip (g i) (g i)
    exact ((HI.of (I.1.inf (L.mul ε).1)).le (L.mul ε) fun _ => min_le_right _ _).trans (by nlinarith)
  rw [← I.2]
  --> ⊢ ∫ (x : Space), B x ≤ 4 * ε * ∑ k, ip (g k) (g k)
  refine le_of_tendsto' (tendsto_integral_of_dominated_convergence (fun y => ‖B y‖) (fun n => ?_) I.1.norm (fun n => .of_forall fun y => ?_) ?_) fun n : ℕ => K (e:=1/(n+1)) (by positivity)
  --> n : ℕ
  --> ⊢ AEStronglyMeasurable (fun a => min (B a) (ε * (1 / (ds a.ofLp z.ofLp + 1 / (↑n + 1)) * (HS.f u a * HS.f u a)))) volume
  · have := u.b.1; /-> this : Measurable (HS.f u) -/ exact I.1.1.inf (Measurable.aestronglyMeasurable (by unfold ds; /-> ⊢ Measurable fun a => ε * (1 / ((a.ofLp 0 - z.ofLp 0) ^ 2 + (a.ofLp 1 - z.ofLp 1) ^ 2 + (a.ofLp 2 - z.ofLp 2) ^ 2 + 1 / (↑n + 1)) * (HS.f u a * HS.f u a)) -/ fun_prop))
  --> n : ℕ;  y : Space
  --> ⊢ ‖min (B y) (ε * (1 / (ds y.ofLp z.ofLp + 1 / (↑n + 1)) * (HS.f u y * HS.f u y)))‖ ≤ ‖B y‖
  · have : 0≤ε*(1/(ds y z+1/(n+1))*(u y*u y)) := by have := ds0 y z; rw [← sq]; /-> this : 0 ≤ ds y.ofLp z.ofLp  ⊢ 0 ≤ ε * (1 / (ds y.ofLp z.ofLp + 1 / (↑n + 1)) * HS.f u y ^ 2) -/ positivity
    rcases min_cases (B y) (ε*(1/(ds y z+1/(n+1))*(u y*u y))) with h|h <;> rw [h.1]
    --> h : min (B y) (ε * (1 / (ds y.ofLp z.ofLp + 1 / (↑n + 1)) * (HS.f u y * HS.f u y))) = ε * (1 / (ds y.ofLp z.ofLp + 1 / (↑n + 1)) * (HS.f u y * HS.f u y)) ∧ ε * (1 / (ds y.ofLp z.ofLp + 1 / (↑n + 1)) * (HS.f u y * HS.f u y)) < B y
    --> ⊢ ‖ε * (1 / (ds y.ofLp z.ofLp + 1 / (↑n + 1)) * (HS.f u y * HS.f u y))‖ ≤ ‖B y‖
    exact abs_le_abs_of_nonneg this h.2.le
  --> ⊢ ∀ᵐ (a : Space), Filter.Tendsto (fun n => min (B a) (ε * (1 / (ds a.ofLp z.ofLp + 1 / (↑n + 1)) * (HS.f u a * HS.f u a)))) Filter.atTop (nhds (B a))
  · filter_upwards [Measure.ae_ne volume z] with y n
    --> y : Space;  n : y ≠ z
    --> ⊢ Filter.Tendsto (fun n => min (B y) (ε * (1 / (ds y.ofLp z.ofLp + 1 / (↑n + 1)) * (HS.f u y * HS.f u y)))) Filter.atTop (nhds (B y))
    have p : ds y z+0≠0 := by simpa [dsn,sub_eq_zero] using n
    have := (tendsto_const_nhds (x:=B y)).min ((((tendsto_const_nhds (x:=(1:ℝ))).div (tendsto_one_div_add_atTop_nhds_zero_nat.const_add (ds y z)) p).mul_const (u y*u y)).const_mul ε)
    --> this : Filter.Tendsto (fun b => min (B y) (ε * (((fun x => 1) / fun x => ds y.ofLp z.ofLp + 1 / (↑x + 1)) b * (HS.f u y * HS.f u y)))) Filter.atTop (nhds (min (B y) (ε * (1 / (ds y.ofLp z.ofLp + 0) * (HS.f u y * HS.f u y)))))
    rwa [min_eq_left (by linear_combination hb y n)] at this
lemma gpoly {A : GA} (a : 0<A.s) {P : Space → ℝ} (m : Measurable P) (C D : ℝ) (c : 0≤C) (d : 0≤D) (h : ∀ y, ‖P y‖≤C+D*ds y A.c) (y) : toH (fun y => A.f y*P y) y=A.f y*P y := by
  let B : GA := ⟨A.c,2*A.s,‖A.m‖*(C+D*(2*A.s))/√(π*A.s)^3*√(π*(2*A.s))^3⟩
  have b : 0<B.s := mul_pos two_pos a
  have k (y) : ‖A.f y*P y‖≤B.f y := by
    have z := ds0 y A.c
    --> z : 0 ≤ ds y.ofLp A.c
    have : C+D*ds y A.c≤(C+D*(2*A.s))*exp (ds y A.c/(2*A.s)) := by
      rw [add_mul,mul_assoc D]; gcongr
      --> ⊢ C ≤ C * rexp (ds y.ofLp A.c / (2 * A.s))
      · exact le_mul_of_one_le_right c (one_le_exp (by positivity))
      --> ⊢ ds y.ofLp A.c ≤ 2 * A.s * rexp (ds y.ofLp A.c / (2 * A.s))
      · rw [← div_le_iff₀' (by positivity)]; /-> ⊢ ds y.ofLp A.c / (2 * A.s) ≤ rexp (ds y.ofLp A.c / (2 * A.s)) -/ linarith [add_one_le_exp (ds y A.c/(2*A.s))]
    refine (norm_mul_le_of_le le_rfl ((h y).trans this)).trans_eq ?_
    --> ⊢ ‖A.f y‖ * ((C + D * (2 * A.s)) * rexp (ds y.ofLp A.c / (2 * A.s))) = B.f y
    rw [GA.f,norm_mul,norm_of_nonneg (gk0 ..)]; simp only [GA.f,B,gk]
    --> ⊢ ‖A.m‖ * (rexp (-ds y.ofLp A.c / A.s) / √(π * A.s) ^ 3) * … = ‖A.m‖ * (C + D * (2 * A.s)) / √(π * A.s) ^ 3 * √(π * (2 * A.s)) ^ 3 * (rexp (-ds y.ofLp A.c / (2 * A.s)) / √(π * (2 * A.s)) ^ 3)
    rw [show -ds y A.c/(2*A.s)= -ds y A.c/A.s+ds y A.c/(2*A.s) by ring,exp_add]; /-> ⊢ … = … * (rexp (-ds y.ofLp A.c / A.s) * rexp (ds y.ofLp A.c / (2 * A.s)) / √(π * (2 * A.s)) ^ 3) -/ field_simp
  exact toH_ap ⟨(Gb a).1.mul m,(Gb b).2.imp fun _ h y => (k y).trans ((le_abs_self _).trans (h y))⟩ ((Gh b).1.mono' ((Gb a).1.mul m).aestronglyMeasurable (.of_forall k)) y
def GA.h (A : GA) : H1 := toH A.f
def GA.T (A : GA) : H1 := toH A.t
def GA.d (A : GA) (k : Fin 3) : H1 := toH fun y => A.f y*(-2/A.s*(y k-A.c k))
section
variable {A : GA} (a : 0<A.s)
include a
lemma Gha (y) : A.h y=A.f y := toH_ap (Gb a) (Gh a).1 y
lemma GTa (y) : A.T y=A.t y := gpoly a (by unfold ds; fun_prop) ‖3/A.s‖ ‖-2/A.s^2‖ (norm_nonneg _) (norm_nonneg _) (fun y => norm_add_le_of_le le_rfl (norm_mul_le_of_le le_rfl (norm_of_nonneg (ds0 ..)).le)) y
lemma Gda (k y) : A.d k y=A.f y*(-2/A.s*(y k-A.c k)) := gpoly a (P:=fun y => -2/A.s*(y k-A.c k)) (by fun_prop) ‖-2/A.s‖ ‖-2/A.s‖ (norm_nonneg _) (norm_nonneg _) (fun y => by
  --> ⊢ ‖-2 / A.s * (y.ofLp k - A.c k)‖ ≤ ‖-2 / A.s‖ + ‖-2 / A.s‖ * ds y.ofLp A.c
  rw [← mul_one_add]; refine norm_mul_le_of_le le_rfl (abs_le.2 ⟨?_,?_⟩) <;> nlinarith [dsk y A.c k,sq_nonneg (y k-A.c k+1),sq_nonneg (y k-A.c k-1)]) y
lemma Gdf : DR A.f A.d := fun k y => ((((dsd y k A.c).fun_neg.div_const A.s).exp.div_const (√(π*A.s)^3)).const_mul A.m).congr_deriv (by simp only [Gda a,GA.f,gk,zero_smul,add_zero]; /-> ⊢ A.m * (rexp (-ds y.ofLp A.c / A.s) * (-(2 * (y.ofLp k - A.c k)) / A.s) / √(π * A.s) ^ 3) = A.m * (rexp (-ds y.ofLp A.c / A.s) / √(π * A.s) ^ 3) * (-2 / A.s * (y.ofLp k - A.c k)) -/ ring)
lemma Gdr : DR A.h A.d := by rw [show A.h.f=A.f from funext (Gha a)]; /-> ⊢ DR A.f A.d -/ exact Gdf a
lemma Gib {u : H1} {g} (d : DR u g) : ∑ k, ip (g k) (A.d k)=2*ip u A.T := by
  have e k := gpoly a (P:=fun y => -2/A.s+4/A.s^2*(y k-A.c k)^2) (by fun_prop) ‖-2/A.s‖ ‖4/A.s^2‖ (norm_nonneg _) (norm_nonneg _) (fun y => norm_add_le_of_le le_rfl (norm_mul_le_of_le le_rfl (by simpa using dsk y A.c k)))
  --> e : ∀ (k : Fin 3) (y : Space), (toH fun y => A.f y * (-2 / A.s + 4 / A.s ^ 2 * (y.ofLp k - A.c k) ^ 2)).f y = A.f y * (-2 / A.s + 4 / A.s ^ 2 * (y.ofLp k - A.c k) ^ 2)
  have J k := ibp u.b (g k).b (A.d k).i (toH fun y => A.f y*(-2/A.s+4/A.s^2*(y k-A.c k)^2)).i (d k) fun y => by
    --> k : Fin 3;  y : Space
    --> ⊢ HasDerivAt (fun t => HS.f (A.d k) (y + t • ek k)) ((toH fun y => A.f y * (-2 / A.s + 4 / A.s ^ 2 * (y.ofLp k - A.c k) ^ 2)).f y) 0
    simp only [e,Gda a]; /-> ⊢ HasDerivAt (fun t => A.f (y + t • ek k) * (-2 / A.s * ((y + t • ek k).ofLp k - A.c k))) (A.f y * …) 0 -/ exact ((Gdf a k y).fun_mul ((cod y k _).const_mul _)).congr_deriv (by simp only [Gda a,zero_smul,add_zero]; /-> ⊢ A.f y * (-2 / A.s * (y.ofLp k - A.c k)) * (-2 / A.s * (y.ofLp k - A.c k)) + A.f y * (-2 / A.s * 1) = A.f y * … -/ ring)
  --> J : ∀ (k : Fin 3), HI (fun y => HS.f u y * (toH fun y => A.f y * (-2 / A.s + 4 / A.s ^ 2 * (y.ofLp k - A.c k) ^ 2)).f y + HS.f (g k) y * HS.f (A.d k) y) 0
  rw [← (HI.sum fun k _ => hip _ _).2]
  --> ⊢ ∫ (x : Space), (fun x => ∑ i, HS.f (g i) x * HS.f (A.d i) x) x = 2 * ip u A.T
  refine (((HI.sum (s:=univ) fun k _ => J k).add ((hip u A.T).mul 2)).cg (fun y => ?_) (by simp)).2
  --> y : Space
  --> ⊢ ∑ i, (HS.f u y * (toH fun y => A.f y * (-2 / A.s + 4 / A.s ^ 2 * (y.ofLp i - A.c i) ^ 2)).f y + HS.f (g i) y * HS.f (A.d i) y) + 2 * (HS.f u y * HS.f A.T y) = ∑ i, HS.f (g i) y * HS.f (A.d i) y
  simp only [e,GTa a,GA.t,ds,Fin.sum_univ_three]; ring
end

end
section
def EK (i : Fin 9) (k : Fin 3) : XN := Pi.single i (ek k)
lemma cbm {α : Type} [TopologicalSpace α] [MeasurableSpace α] [OpensMeasurableSpace α] {f : α → ℝ} (c : Continuous f) (h : HasCompactSupport f) : BM f := ⟨c.measurable,c.bounded_above_of_compact_support h⟩
lemma lined {f : XN → ℝ} (h : ContDiff ℝ (⊤:ℕ∞) f) (x v) : HasDerivAt (fun t : ℝ => f (x+t•v)) (fderiv ℝ f x v) 0 := (h.differentiable (by simp) x).hasFDerivAt.hasLineDerivAt v
lemma fdc {f : XN → ℝ} (h : ContDiff ℝ (⊤:ℕ∞) f) (v) : Continuous fun x => fderiv ℝ f x v := (h.continuous_fderiv (by simp)).clm_apply continuous_const
def SY (u : ℕ) := (molecule 9 u nuclei).restrict fun ψ => PureSpin u ψ
def PV (x : XN) := coulomb nuclei x+nuclearRepulsion nuclei
lemma ene (u f) : (SY u).energy f=∫ x, (∑ i, ∑ k, 1/2*fderiv ℝ f x (EK i k)^2+PV x*f x^2) := by
  ic x; congr 1; sc i h; sc k h; change fderiv ℝ f x (EK i k)^2/(2*1)=_; /-> x : Fin 9 → Space;  i : Fin 9;  h✝ : i ∈ univ;  k : Fin 3;  h : k ∈ univ  ⊢ (fderiv ℝ f x) (EK i k) ^ 2 / (2 * 1) = 1 / 2 * (fderiv ℝ f x) (EK i k) ^ 2 -/ ring
def CI (F : ℝ → XN → ℝ) := ∃ v : ℝ → ℝ, Continuous v ∧ ∀ t, HI (F t) (v t)
lemma CI.add {F G} : CI F → CI G → CI fun t x => F t x+G t x := fun ⟨_,a,b⟩ ⟨_,c,d⟩ => ⟨_,a.add c,fun t => (b t).add (d t)⟩
lemma CI.sum {n} {F : Fin n → ℝ → XN → ℝ} (h : ∀ i, CI (F i)) : CI fun t x => ∑ i, F i t x := by
  choose v a b using h; /-> v : Fin n → ℝ → ℝ;  a : ∀ (i : Fin n), Continuous (v i);  b : ∀ (i : Fin n) (t : ℝ), HI (F i t) (v i t) -/ exact ⟨_,continuous_finset_sum _ fun i _ => a i,fun t => .sum fun i _ => b i t⟩
lemma cib {c d f : XN → ℝ} (n : ℕ) (a : Continuous c) (b : Continuous d) (h : HasCompactSupport c) (i : Integrable f) : CI fun t x => t^n*(c (t•x)*d (t•x)*f x) := by
  have B : BM fun x => c x*d x := cbm (a.mul b) h.mul_right
  have I (t : ℝ) := (B.comp (measurable_const_smul t)).im i
  --> I : ∀ (t : ℝ), Integrable (fun x => c (t • x) * d (t • x) * f x) volume
  obtain ⟨C,k⟩ := B.2
  --> C : ℝ;  k : ∀ (x : XN), ‖(fun x => c x * d x) x‖ ≤ C
  exact ⟨_,(continuous_pow n).mul (continuous_of_dominated (fun t => (I t).1) (fun t => .of_forall fun x => norm_mul_le_of_le (k _) le_rfl) (i.norm.const_mul C) (.of_forall fun x => by fun_prop)),fun t => (HI.of (I t)).mul _⟩
lemma cutoff {u f} {E0} (bd : E0 ∈ lowerBounds ((SY u).energy '' {ψ | (SY u).IsState ψ})) (c : ContDiff ℝ (⊤:ℕ∞) f) (al : (SY u).Allowed f) (F : HN) (hF : ∀ x, F x=f x) (G : Fin 9 → Fin 3 → HN) (hG : ∀ i k x, fderiv ℝ f x (EK i k)=G i k x) {V} (hV : HI (fun x => PV x*(F x*F x)) V) (n : 0< ip F F) : E0≤(∑ i, ∑ k, 1/2*ip (G i k) (G i k)+V)/ip F F := by
  obtain ⟨B,b1,b2,b3,b4⟩ : ∃ B : XN → ℝ, ContDiff ℝ (⊤:ℕ∞) B ∧ HasCompactSupport B ∧ B 0=1 ∧ ∀ (t : ℝ) (x : XN) (p : Equiv.Perm (Fin 9)), B (t•(x∘p))=B (t•x) := by
    let b : ContDiffBump (0:Space) := ⟨1,2,one_pos,one_lt_two⟩
    refine ⟨fun x => ∏ i, b (x i),contDiff_prod fun i _ => b.contDiff.comp (contDiff_apply ℝ Space i),.intro (isCompact_univ_pi fun _ => b.hasCompactSupport) fun x h => ?_,prod_eq_one fun _ _ => b.one_of_mem_closedBall (by simp [b]),fun t x p => Equiv.prod_comp p fun i => b (t•x i)⟩
    --> x : XN;  h : x ∉ Set.univ.pi fun x => tsupport ↑b  ⊢ ∏ i, ↑b (x i) = 0
    obtain ⟨i,h⟩ := not_forall.1 (mt Set.mem_univ_pi.2 h)
    --> i : Fin 9;  h : x i ∉ tsupport ↑b
    exact prod_eq_zero (mem_univ i) (image_eq_zero_of_notMem_tsupport h)
  have bc := b1.continuous
  --> bc : Continuous B
  obtain ⟨N,n1,n2⟩ := cib 0 bc bc b2 (hip F F).1
  --> N : ℝ → ℝ;  n1 : Continuous N
  --> n2 : ∀ (t : ℝ), HI ((fun t x => t ^ 0 * (B (t • x) * B (t • x) * (HS.f F x * HS.f F x))) t) (N t)
  obtain ⟨E,e1,e2⟩ := (CI.sum fun i => CI.sum fun k => ((cib 0 bc bc b2 ((hip (G i k) (G i k)).mul (1/2)).1).add (cib 1 bc (fdc b1 (EK i k)) b2 (hip F (G i k)).1)).add (cib 2 (fdc b1 (EK i k)) (fdc b1 (EK i k)) (b2.fderiv_apply ℝ _) ((hip F F).mul (1/2)).1)).add (cib 0 bc bc b2 hV.1)
  --> E : ℝ → ℝ;  e1 : Continuous E
  --> e2 : ∀ (t : ℝ), HI ((fun t x => ∑ i, ∑ i_1, (t ^ 0 * (B (t • x) * B (t • x) * (1 / 2 * (HS.f (G i i_1) x * HS.f (G i i_1) x))) + t ^ 1 * (B (t • x) * (fderiv ℝ B (t • x)) (EK i i_1) * (HS.f F x * HS.f (G i i_1) x)) + t ^ 2 * ((fderiv ℝ B (t • x)) (EK i i_1) * (fderiv ℝ B (t • x)) (EK i i_1) * (1 / 2 * (HS.f F x * HS.f F x)))) + t ^ 0 * (B (t • x) * B (t • x) * (PV x * (HS.f F x * HS.f F x)))) t) (E t)
  have n0 : N 0=ip F F := by rw [← (n2 0).2]; /-> ⊢ ∫ (x : XN), (fun t x => t ^ 0 * (B (t • x) * B (t • x) * (HS.f F x * HS.f F x))) 0 x = ip F F -/ simp [b3,ip]
  have e0 : E 0=∑ i, ∑ k, 1/2*ip (G i k) (G i k)+V := by
    rw [← (e2 0).2,← ((HI.sum fun i _ => HI.sum fun k _ => (hip _ _).mul _).add hV).2]; simp [b3]
  rw [← n0] at n; rw [← n0,← e0]
  --> n : 0 < N 0  ⊢ E0 ≤ E 0 / N 0
  refine ge_of_tendsto ((e1.continuousAt.div n1.continuousAt n.ne').tendsto.mono_left (nhdsWithin_le_nhds (s:={0}ᶜ))) ?_
  --> ⊢ ∀ᶠ (c : ℝ) in nhdsWithin 0 {0}ᶜ, E0 ≤ (E / N) c
  filter_upwards [self_mem_nhdsWithin,nhdsWithin_le_nhds ((n1.tendsto 0).eventually (lt_mem_nhds n))] with t (t0 : t≠0) (p : 0<N t)
  --> t : ℝ;  t0 : t ≠ 0;  p : 0 < N t  ⊢ E0 ≤ (E / N) t
  obtain ⟨r,hr⟩ : ∃ r : ℝ, r^2=1/N t := ⟨_,sq_sqrt (by positivity)⟩
  have C : ContDiff ℝ (⊤:ℕ∞) fun x => r*B (t•x)*f x := by fun_prop
  refine bd ⟨_,⟨C,(b2.comp_smul t0).mul_left.mul_right,⟨fun i j h k x => ?_,fun j h x => ?_⟩,(((n2 t).mul (r^2)).cg (fun x => by simp only [hF]; ring) (by rw [hr]; field_simp)).2⟩,?_⟩
  --> i j : Fin 9;  h : i ≠ j;  k : ↑i < u ↔ ↑j < u;  x : Fin 9 → Space
  --> ⊢ (fun x => r * B (t • x) * f x) (x ∘ ⇑(Equiv.swap i j)) = -(fun x => r * B (t • x) * f x) x
  · simp only [b4,al.1 i j h k x,mul_neg]
  --> j : Fin 9;  h : u ≤ ↑j;  x : Fin 9 → Space
  --> ⊢ (fun x => r * B (t • x) * f x) x = ∑ i with ↑i < u, (fun x => r * B (t • x) * f x) (x ∘ ⇑(Equiv.swap i j))
  · simp only [b4,← mul_sum,← al.2 j h x]
  --> ⊢ ((SY u).energy fun x => r * B (t • x) * f x) = (E / N) t
  · rw [ene]; refine (((e2 t).mul (r^2)).cg (fun x => ?_) (by rw [hr,Pi.div_apply]; ring)).2
    --> x : XN  ⊢ (long)
    rw [mul_add]; congr 1
    --> ⊢ r ^ 2 * ∑ i, ∑ i_1, (t ^ 0 * (B (t • x) * B (t • x) * (1 / 2 * (HS.f (G i i_1) x * HS.f (G i i_1) x))) + t ^ 1 * (B (t • x) * (fderiv ℝ B (t • x)) (EK i i_1) * (HS.f F x * HS.f (G i i_1) x)) + t ^ 2 * ((fderiv ℝ B (t • x)) (EK i i_1) * (fderiv ℝ B (t • x)) (EK i i_1) * (1 / 2 * (HS.f F x * HS.f F x)))) = ∑ i, ∑ k, 1 / 2 * (fderiv ℝ (fun x => r * B (t • x) * f x) x) (EK i k) ^ 2
    · simp only [mul_sum]; sc i h; sc k h
      --> i : Fin 9;  h✝ : i ∈ univ;  k : Fin 3;  h : k ∈ univ
      --> ⊢ r ^ 2 * (t ^ 0 * (B (t • x) * B (t • x) * (1 / 2 * (HS.f (G i k) x * HS.f (G i k) x))) + t ^ 1 * (B (t • x) * (fderiv ℝ B (t • x)) (EK i k) * (HS.f F x * HS.f (G i k) x)) + t ^ 2 * ((fderiv ℝ B (t • x)) (EK i k) * (fderiv ℝ B (t • x)) (EK i k) * (1 / 2 * (HS.f F x * HS.f F x)))) = …
      have d := lined b1 (t•x) (t•EK i k)
      --> d : HasDerivAt (fun t_1 => B (t • x + t_1 • t • EK i k)) ((fderiv ℝ B (t • x)) (t • EK i k)) 0
      simp only [smul_comm _ t (EK i k),← smul_add] at d
      --> d : HasDerivAt (fun t_1 => B (t • (x + t_1 • EK i k))) ((fderiv ℝ B (t • x)) (t • EK i k)) 0
      rw [(lined C x _).unique ((d.const_mul r).fun_mul (lined c x (EK i k)))]
      --> ⊢ … = 1 / 2 * (r * (fderiv ℝ B (t • x)) (t • EK i k) * f (x + 0 • EK i k) + r * B (t • (x + 0 • EK i k)) * (fderiv ℝ f x) (EK i k)) ^ 2
      simp only [hG,hF,map_smul,smul_eq_mul,zero_smul,add_zero]; /-> ⊢ r ^ 2 * (… + t ^ 1 * (… * (f x * HS.f (G i k) x)) + t ^ 2 * (… * (1 / 2 * (f x * f x)))) = 1 / 2 * (r * (t * (fderiv ℝ B (t • x)) (EK i k)) * f x + r * B (t • x) * HS.f (G i k) x) ^ 2 -/ ring
    --> ⊢ r ^ 2 * (t ^ 0 * (B (t • x) * B (t • x) * (PV x * (HS.f F x * HS.f F x)))) = PV x * (r * B (t • x) * f x) ^ 2
    · rw [hF]; /-> ⊢ r ^ 2 * (t ^ 0 * (B (t • x) * B (t • x) * (PV x * (f x * f x)))) = PV x * (r * B (t • x) * f x) ^ 2 -/ ring
abbrev PM := Equiv.Perm (Fin 9)
def sg (u : ℕ) (p : PM) : ℝ := if ∀ i, sp u (p i)=sp u i then ((Equiv.Perm.sign p:ℤ):ℝ) else 0
def NN (u : ℕ) := ∑ p, sg u p*sg u p
lemma NNp (u) : 0<NN u := sum_pos' (fun _ _ => mul_self_nonneg _) ⟨1,mem_univ _,by simp [sg]⟩
def TP (f : Fin 9 → H1) : HN := .mk (fun x => ∏ i, f i (x i)) (by
  --> ⊢ BM fun x => ∏ i, HS.f (f i) (x i)
  rw [← Finset.prod_fn]; exact prod_induction _ BM (fun _ _ => BM.mul) (.const 1) fun i _ => (f i).b.comp (measurable_pi_apply i)) (HI.pi fun i => .of (f i).i).1
lemma TP_ap (f x) : TP f x=∏ i, f i (x i) := rfl
@[irreducible] def SD (u : ℕ) (f : Fin 9 → Fin 9 → H1) : HN := ∑ p, sg u p•TP fun i => f i (p i)
lemma SD_ap (u f x) : SD u f x=∑ p, sg u p*∏ i, f i (p i) (x i) := by simp only [SD,sum_ap,smul_ap,TP_ap]
lemma SDh (u f) (w : XN → ℝ) {v : PM → PM → ℝ} (h : ∀ p q : PM, HI (fun x => w x*∏ i, (HS.f (f i (p i)) (x i)*HS.f (f i (q i)) (x i))) (v p q)) : HI (fun x => w x*(SD u f x*SD u f x)) (∑ p, ∑ q, sg u p*sg u q*v p q) :=
  (HI.sum fun p _ => HI.sum fun q _ => (h p q).mul _).cg (fun x => by rw [SD_ap,sum_mul_sum]; simp only [mul_sum,prod_mul_distrib]; scs; ring) rfl
lemma pm2 {p q : PM} {i j} (h : ∀ k, k≠i → k≠j → p k=q k) : q=p ∨ q=p*Equiv.swap i j := …  -- left out, as it's much like another proof
def ON (u : ℕ) (f : Fin 9 → H1) := ∀ k l, sp u k=sp u l → ip (f k) (f l)=if k=l then 1 else 0
lemma sgo {u f} (o : ON u f) (p q : PM) (s : Finset (Fin 9)) (h : ¬∀ k ∈ s, p k=q k) (c) : sg u p*sg u q*(c*∏ k ∈ s, ip (f (p k)) (f (q k)))=0 := by
  push Not at h; obtain ⟨k,m,n⟩ := h
  --> k : Fin 9;  m : k ∈ s;  n : p k ≠ q k
  unfold sg; split_ifs with a b <;> try simp only [mul_zero,zero_mul]
  --> a : ∀ (i : Fin 9), sp u (p i) = sp u i;  b : ∀ (i : Fin 9), sp u (q i) = sp u i
  --> ⊢ ↑↑(Equiv.Perm.sign p) * ↑↑(Equiv.Perm.sign q) * (c * ∏ k ∈ s, ip (f (p k)) (f (q k))) = 0
  rw [prod_eq_zero m (by rw [o _ _ ((a k).trans (b k).symm),if_neg n])]; /-> ⊢ ↑↑(Equiv.Perm.sign p) * ↑↑(Equiv.Perm.sign q) * (c * 0) = 0 -/ simp
lemma sc1 {u f} (o : ON u f) (g : Fin 9 → H1) (w : Space → ℝ) {v : Fin 9 → Fin 9 → ℝ} (h : ∀ k l, HI (fun y => w y*(g k y*g l y)) (v k l)) (i) : HI (fun x => w (x i)*(SD u (fun j => if j=i then g else f) x*SD u (fun j => if j=i then g else f) x)) (∑ p, sg u p*sg u p*v (p i) (p i)) := by
  refine (SDh u _ _ (v:=fun p q => v (p i) (q i)*∏ k ∈ univ.erase i, ip (f (p k)) (f (q k))) fun p q => ?_).cg (fun _ => rfl) ?_
  --> p q : PM
  --> ⊢ HI (fun x => w (x i) * ∏ i_1, HS.f ((if i_1 = i then g else f) (p i_1)) (x i_1) * HS.f ((if i_1 = i then g else f) (q i_1)) (x i_1)) (v (p i) (q i) * ∏ k ∈ univ.erase i, ip (f (p k)) (f (q k)))
  · refine (HI.pi (f:=fun k y => if k=i then w y*(g (p i) y*g (q i) y) else f (p k) y*f (q k) y) (a:=fun k => if k=i then v (p i) (q i) else ip (f (p k)) (f (q k))) fun k => by split_ifs; exacts [h _ _,hip _ _]).cg (fun x => ?_) ?_
    --> x : Fin 9 → Space
    --> ⊢ (∏ k, if k = i then w (x k) * (HS.f (g (p i)) (x k) * HS.f (g (q i)) (x k)) else HS.f (f (p k)) (x k) * HS.f (f (q k)) (x k)) = …
    all_goals simp only [← mul_prod_erase univ _ (mem_univ i),if_true,← mul_assoc]; congr 1; exact prod_congr rfl fun k h => by simp only [if_neg (ne_of_mem_erase h)]
  --> ⊢ ∑ p, ∑ q, sg u p * sg u q * (v (p i) (q i) * ∏ k ∈ univ.erase i, ip (f (p k)) (f (q k))) = ∑ p, sg u p * sg u p * v (p i) (p i)
  · sc p hp; rw [Fintype.sum_eq_single p]
    --> p : PM;  hp : p ∈ univ
    --> ⊢ sg u p * sg u p * (v (p i) (p i) * ∏ k ∈ univ.erase i, ip (f (p k)) (f (p k))) = sg u p * sg u p * v (p i) (p i)
    · simp [o _ _ rfl]
    --> p : PM;  hp : p ∈ univ
    --> ⊢ ∀ (x : PM), x ≠ p → sg u p * sg u x * (v (p i) (x i) * ∏ k ∈ univ.erase i, ip (f (p k)) (f (x k))) = 0
    · refine fun q n => sgo o _ _ _ (fun h => n ?_) _
      --> q : PM;  n : q ≠ p;  h : ∀ k ∈ univ.erase i, p k = q k  ⊢ q = p
      simpa [← Equiv.Perm.one_def] using pm2 (i:=i) (j:=i) fun k a _ => h k (by simpa)
lemma scs1 (u) (v : Fin 9 → ℝ) : ∑ i, ∑ p, sg u p*sg u p*v (p i)=NN u*∑ i, v i := by
  rw [sum_comm,NN,sum_mul]; sc p h; /-> p : PM;  h : p ∈ univ  ⊢ ∑ x, sg u p * sg u p * v (p x) = sg u p * sg u p * ∑ i, v i -/ rw [← mul_sum,Equiv.sum_comp]
lemma sc0 {u f} (o : ON u f) : ip (SD u fun _ => f) (SD u fun _ => f)=NN u := by
  have := (sc1 o f (fun _ => 1) (fun k l => (hip _ _).mul 1) 0).2
  --> this : ∫ (x : XN), (fun x => 1 * (HS.f (SD u fun j => if j = 0 then f else f) x * HS.f (SD u fun j => if j = 0 then f else f) x)) x = ∑ p, sg u p * sg u p * (1 * ip (f (p 0)) (f (p 0)))
  simp only [ite_self,one_mul,o _ _ rfl,if_true,mul_one] at this; /-> this : ∫ (x : XN), HS.f (SD u fun j => f) x * HS.f (SD u fun j => f) x = ∑ x, sg u x * sg u x -/ rw [NN,← this,ip]
lemma pi2 {i j : Fin 9} (n : i≠j) (f : Fin 9 → Space → ℝ) {a : Fin 9 → ℝ} (h : ∀ k, HI (f k) (a k)) (w : Space×Space → ℝ) {v} (k : HI (fun z => w z*(f i z.1*f j z.2)) v) : HI (fun x : XN => w (x i,x j)*∏ k, f k (x k)) (v*∏ k ∈ (univ.erase i).erase j, a k) := by
  obtain ⟨j,rfl⟩ := Fin.exists_succAbove_eq n.symm
  --> j : Fin 8;  n : i ≠ i.succAbove j;  k : HI (fun z => w z * (f i z.1 * f (i.succAbove j) z.2)) v
  --> ⊢ HI (fun x => w (x i, x (i.succAbove j)) * ∏ k, f k (x k)) (v * ∏ k ∈ (univ.erase i).erase (i.succAbove j), a k)
  have M : MeasurePreserving fun x : XN => ((x i,x (i.succAbove j)),fun k => x (i.succAbove (j.succAbove k))) :=
    (measurePreserving_prodAssoc volume volume volume).symm.comp (((MeasurePreserving.id volume).prod (volume_preserving_piFinSuccAbove (fun _ => Space) j)).comp (volume_preserving_piFinSuccAbove (fun _ => Space) i))
  refine ((k.prod (HI.pi fun k => h (i.succAbove (j.succAbove k)))).comp M).cg (fun x => ?_) ?_
  --> x : XN
  --> ⊢ w ((x i, x (i.succAbove j)), fun k => x (i.succAbove (j.succAbove k))).1 * (f i ((x i, x (i.succAbove j)), fun k => x (i.succAbove (j.succAbove k))).1.1 * f (i.succAbove j) ((x i, x (i.succAbove j)), fun k => x (i.succAbove (j.succAbove k))).1.2) * ∏ k, f (i.succAbove (j.succAbove k)) (((x i, x (i.succAbove j)), fun k => x (i.succAbove (j.succAbove k))).2 k) = …
  · rw [Fin.prod_univ_succAbove _ i,Fin.prod_univ_succAbove _ j]; /-> ⊢ … = w (x i, x (i.succAbove j)) * (f i (x i) * (f (i.succAbove j) (x (i.succAbove j)) * ∏ i_1, f (i.succAbove (j.succAbove i_1)) (x (i.succAbove (j.succAbove i_1))))) -/ ring
  --> ⊢ v * ∏ k, a (i.succAbove (j.succAbove k)) = v * ∏ k ∈ (univ.erase i).erase (i.succAbove j), a k
  · congr 1; /-> ⊢ ∏ k, a (i.succAbove (j.succAbove k)) = ∏ k ∈ (univ.erase i).erase (i.succAbove j), a k -/ rw [← compl_singleton,← Fin.image_succAbove_univ,← image_erase Fin.succAbove_right_injective,prod_image Fin.succAbove_right_injective.injOn,← compl_singleton,← Fin.image_succAbove_univ,prod_image Fin.succAbove_right_injective.injOn]
lemma sc2 {u f} (o : ON u f) (w : Space×Space → ℝ) {v : Fin 9 → Fin 9 → Fin 9 → Fin 9 → ℝ} (h : ∀ a b c d, HI (fun z => w z*(f a z.1*f b z.1*(f c z.2*f d z.2))) (v a b c d)) (sy : ∀ a b c d, v a b c d=v c d a b) : HI (fun x => ∑ i, ∑ j ∈ Iio i, w (x i,x j)*(SD u (fun _ => f) x*SD u (fun _ => f) x)) (NN u*(1/2*∑ i, ∑ j, (v i i j j-if sp u i=sp u j then v i j j i else 0))) := by
  let W i j := v i i j j-if sp u i=sp u j then v i j j i else 0
  have K {i j : Fin 9} (n : i≠j) : HI (fun x => w (x i,x j)*(SD u (fun _ => f) x*SD u (fun _ => f) x)) (∑ p, sg u p*sg u p*W (p i) (p j)) := by
    refine (SDh u (fun _ => f) _ fun p q => pi2 n _ (fun k => hip (f (p k)) (f (q k))) w (h ..)).cg (fun _ => rfl) ?_
    --> ⊢ ∑ p, ∑ q, sg u p * sg u q * (v (p i) (q i) (p j) (q j) * ∏ k ∈ (univ.erase i).erase j, ip (f (p k)) (f (q k))) = ∑ p, sg u p * sg u p * W (p i) (p j)
    sc p hp; rw [Fintype.sum_eq_add p (p*Equiv.swap i j) (by simpa using n) fun q m => sgo o _ _ _ (fun h => not_or.2 m (pm2 fun k a b => h k (by simp [a,b]))) _,prod_eq_one (by simp [o _ _ rfl]),prod_eq_one fun k h => by simp at h; /-> p : PM;  hp : p ∈ univ;  k : Fin 9;  h : ¬k = j ∧ ¬k = i  ⊢ ip (f (p k)) (f ((p * Equiv.swap i j) k)) = 1 -/ simp [Equiv.swap_apply_def,h,o _ _ rfl]]
    --> p : PM;  hp : p ∈ univ
    --> ⊢ sg u p * sg u p * (v (p i) (p i) (p j) (p j) * 1) + sg u p * sg u (p * Equiv.swap i j) * (v (p i) ((p * Equiv.swap i j) i) (p j) ((p * Equiv.swap i j) j) * 1) = sg u p * sg u p * W (p i) (p j)
    by_cases a : ∀ i, sp u (p i)=sp u i
    --> a : ∀ (i : Fin 9), sp u (p i) = sp u i
    · have : (∀ k, sp u (Equiv.swap i j k)=sp u k)↔sp u i=sp u j := ⟨fun h => by simpa using h j,fun h k => by rw [Equiv.swap_apply_def]; /-> h : sp u i = sp u j;  k : Fin 9  ⊢ sp u (if k = i then j else if k = j then i else k) = sp u k -/ split_ifs <;> simp_all only⟩
      simp [sg,a,this,W,n]; /-> ⊢ (↑↑(Equiv.Perm.sign p) * ↑↑(Equiv.Perm.sign p) * v (p i) (p i) (p j) (p j) + if sp u i = sp u j then -(↑↑(Equiv.Perm.sign p) * ↑↑(Equiv.Perm.sign p) * v (p i) (p j) (p j) (p i)) else 0) = ↑↑(Equiv.Perm.sign p) * ↑↑(Equiv.Perm.sign p) * (v (p i) (p i) (p j) (p j) - if sp u i = sp u j then v (p i) (p j) (p j) (p i) else 0) -/ split_ifs <;> ring
    --> a : ¬∀ (i : Fin 9), sp u (p i) = sp u i
    · simp only [sg,if_neg a,zero_mul,add_zero]
  --> K : ∀ {i j : Fin 9}, i ≠ j → HI (fun x => w (x i, x j) * (HS.f (SD u fun x => f) x * HS.f (SD u fun x => f) x)) (∑ p, sg u p * sg u p * W (p i) (p j))
  refine (HI.sum fun i _ => HI.sum fun j h => K (mem_Iio.1 h).ne').cg (fun _ => rfl) ?_
  --> ⊢ ∑ i, ∑ i_1 < i, ∑ p, sg u p * sg u p * W (p i) (p i_1) = NN u * …
  rw [sum_congr rfl fun i _ => sum_comm,sum_comm,NN,sum_mul]; sc p hp
  --> p : PM;  hp : p ∈ univ  ⊢ ∑ x, ∑ x_1 < x, sg u p * sg u p * W (p x) (p x_1) = sg u p * sg u p * …
  simp only [← mul_sum]; congr 1
  --> ⊢ ∑ i, ∑ i_1 < i, W (p i) (p i_1) = 1 / 2 * ∑ i, ∑ j, (v i i j j - if sp u i = sp u j then v i j j i else 0)
  have := half9 (fun i j => W (p i) (p j)) fun i j => by simp only [W]; rw [sy,sy (p i) (p j)]; /-> i j : Fin 9  ⊢ (v (p j) (p j) (p i) (p i) - if sp u (p i) = sp u (p j) then v (p j) (p i) (p i) (p j) else 0) = v (p j) (p j) (p i) (p i) - if sp u (p j) = sp u (p i) then v (p j) (p i) (p i) (p j) else 0 -/ simp only [eq_comm]
  --> this : ∑ i, ∑ j, W (p i) (p j) = ∑ i, W (p i) (p i) + 2 * ∑ i, ∑ j < i, W (p i) (p j)
  have z (i) : W i i=0 := by simp [W]
  simp only [z,sum_const_zero,Equiv.sum_comp p (W _)] at this
  --> this : ∑ x, ∑ i, W (p x) i = 0 + 2 * ∑ i, ∑ j < i, W (p i) (p j)
  rw [Equiv.sum_comp p fun i => ∑ j, W i j] at this
  --> this : ∑ i, ∑ j, W i j = 0 + 2 * ∑ i, ∑ j < i, W (p i) (p j)
  change _=1/2*∑ i, ∑ j, W i j; /-> ⊢ ∑ i, ∑ i_1 < i, W (p i) (p i_1) = 1 / 2 * ∑ i, ∑ j, W i j -/ linarith
def RW (u : ℕ) (f : Fin 9 → H1) (s : Fin 9 → ℕ) (x : XN) : Matrix (Fin 9) (Fin 9) ℝ := .of fun i k => if sp u k=s i then f k (x i) else 0
lemma SDd (u f x) : SD u (fun _ => f) x=(RW u f (sp u) x).det := by
  rw [SD_ap,← Matrix.det_transpose,Matrix.det_apply']; sc p h
  --> p : PM;  h : p ∈ univ
  --> ⊢ sg u p * ∏ i, HS.f (f (p i)) (x i) = ↑↑(Equiv.Perm.sign p) * ∏ i, (RW u f (sp u) x).transpose (p i) i
  simp only [RW,Matrix.transpose_apply,Matrix.of_apply,Fintype.prod_ite_zero,sg]; /-> ⊢ (if ∀ (i : Fin 9), sp u (p i) = sp u i then ↑↑(Equiv.Perm.sign p) else 0) * ∏ i, HS.f (f (p i)) (x i) = ↑↑(Equiv.Perm.sign p) * if ∀ (i : Fin 9), sp u (p i) = sp u i then ∏ i, HS.f (f (p i)) (x i) else 0 -/ split_ifs <;> simp
lemma RWs (u f s x) {i j} (n : i≠j) : (RW u f s (x∘Equiv.swap i j)).det= -(RW u f (s∘Equiv.swap i j) x).det := by
  have := Matrix.det_permute (Equiv.swap i j) (RW u f (s∘Equiv.swap i j) x)
  --> this : ((RW u f (s ∘ ⇑(Equiv.swap i j)) x).submatrix (⇑(Equiv.swap i j)) id).det = ↑↑(Equiv.Perm.sign (Equiv.swap i j)) * (RW u f (s ∘ ⇑(Equiv.swap i j)) x).det
  rw [Equiv.Perm.sign_swap n] at this
  --> this : … = ↑↑(-1) * …
  refine Eq.trans (congrArg _ ?_) (this.trans (by simp)); ext a b; /-> a b : Fin 9  ⊢ RW u f s (x ∘ ⇑(Equiv.swap i j)) a b = (RW u f (s ∘ ⇑(Equiv.swap i j)) x).submatrix (⇑(Equiv.swap i j)) id a b -/ simp [RW]
lemma SDa {u} (hu : 5≤u) (φ : ℕ → H1) : (SY u).Allowed (SD u fun _ k => φ (if k.val<u then k else k-u)) := by
  set f : Fin 9 → H1 := fun k => φ (if k.val<u then k else k-u)
  --> ⊢ (SY u).Allowed (HS.f (SD u fun x => f))
  refine ⟨fun i j n h x => ?_,fun j h x => ?_⟩ <;> simp only [SDd]
  --> i j : Fin 9;  n : i ≠ j;  h : ↑i < u ↔ ↑j < u;  x : Fin 9 → Space
  --> ⊢ (RW u f (sp u) (x ∘ ⇑(Equiv.swap i j))).det = -(RW u f (sp u) x).det
  · rw [RWs _ _ _ _ n]; congr 3; funext k; simp only [Function.comp,sp,Equiv.swap_apply_def]; /-> k : Fin 9  ⊢ (if ↑(if k = i then j else if k = j then i else k) < u then 0 else 1) = if ↑k < u then 0 else 1 -/ grind
  --> j : Fin 9;  h : u ≤ ↑j;  x : Fin 9 → Space
  --> ⊢ (RW u f (sp u) x).det = ∑ x_1 with ↑x_1 < u, (RW u f (sp u) (x ∘ ⇑(Equiv.swap x_1 j))).det
  let s := Function.update (sp u) j 0
  let N := RW u f s x
  let L : Matrix (Fin 9) (Fin 9) ℝ := .of fun a b => if a=⟨b.val-u,by omega⟩ then (if b.val<u then 0 else 1) else 0
  have T : ∑ i, (N.updateRow i ((N*L) i)).det=0 := by
    have : (N.adjugate*(N*L)).trace=0 := by
      rw [← mul_assoc,Matrix.adjugate_mul,smul_mul_assoc,one_mul,Matrix.trace_smul,show L.trace=0 from sum_eq_zero fun i _ => by simp [L,Fin.ext_iff]; omega,smul_zero]
    simp only [← Matrix.cramer_transpose_apply,Matrix.cramer_eq_adjugate_mulVec,← Matrix.adjugate_transpose]
    --> ⊢ ∑ x, N.adjugate.transpose.mulVec ((N * L) x) x = 0
    simp only [Matrix.trace,Matrix.diag,Matrix.mul_apply (M:=N.adjugate)] at this; rw [sum_comm] at this; /-> this : ∑ y, ∑ x, N.adjugate x y * (N * L) y x = 0 -/ exact this
  have R (i b) : (N*L) i b=if s i=0 ∧ sp u b=1 then f b (x i) else 0 := by
    have : b.val-u<u := by omega
    rw [Matrix.mul_apply,Fintype.sum_eq_single ⟨b.val-u,by omega⟩ fun a n => by simp [L,n]]
    --> ⊢ N i ⟨↑b - u, ⋯⟩ * L ⟨↑b - u, ⋯⟩ b = if s i = 0 ∧ sp u b = 1 then HS.f (f b) (x i) else 0
    by_cases c : b.val<u <;> simp [L,N,RW,sp,f,c,this,eq_comm]
  have R1 {i} (z : s i=0) : N.updateRow i ((N*L) i)=RW u f (sp u∘Equiv.swap i j) x := by
    have : sp u∘Equiv.swap i j=Function.update s i 1 := by
      funext k; simp only [s,Function.comp,Function.update_apply,sp,Equiv.swap_apply_def] at z ⊢; clear T R; /-> k : Fin 9;  z : (if i = j then 0 else if ↑i < u then 0 else 1) = 0  ⊢ (if ↑(if k = i then j else if k = j then i else k) < u then 0 else 1) = if k = i then 1 else if k = j then 0 else if ↑k < u then 0 else 1 -/ grind
    rw [this]; ext a b; by_cases c : a=i
    --> a b : Fin 9;  c : a = i  ⊢ N.updateRow i ((N * L) i) a b = RW u f (Function.update s i 1) x a b
    · rw [c,Matrix.updateRow_self,R]; /-> ⊢ (if s i = 0 ∧ sp u b = 1 then HS.f (f b) (x i) else 0) = RW u f (Function.update s i 1) x i b -/ simp [z,RW]
    --> a b : Fin 9;  c : ¬a = i  ⊢ N.updateRow i ((N * L) i) a b = RW u f (Function.update s i 1) x a b
    · simp [c,N,RW]
  have E (i) : (N.updateRow i ((N*L) i)).det=(if i=j then (RW u f (sp u) x).det else 0)-if i.val<u then (RW u f (sp u) (x∘Equiv.swap i j)).det else 0 := by
    by_cases a : i=j
    --> a : i = j
    · rw [R1 (by simp [s,a])]; /-> ⊢ (RW u f (sp u ∘ ⇑(Equiv.swap i j)) x).det = … -/ simp [a,h.not_gt]
    --> a : ¬i = j
    by_cases b : i.val<u
    --> b : ↑i < u
    · rw [R1 (by simp [s,a,sp,b]),RWs _ _ _ _ a]; /-> ⊢ (RW u f (sp u ∘ ⇑(Equiv.swap i j)) x).det = … - if ↑i < u then -(RW u f (sp u ∘ ⇑(Equiv.swap i j)) x).det else 0 -/ simp [a,b]
    --> b : ¬↑i < u
    · rw [Matrix.det_eq_zero_of_row_eq_zero i fun k => by rw [Matrix.updateRow_self,R]; simp [s,a,sp,b]]; /-> ⊢ 0 = (if i = j then (RW u f (sp u) x).det else 0) - if ↑i < u then (RW u f (sp u) (x ∘ ⇑(Equiv.swap i j))).det else 0 -/ simp [a,b]
  simp only [E,sum_sub_distrib,sum_ite_eq',mem_univ,if_true] at T
  --> T : ((RW u f (sp u) x).det - ∑ x_1, if ↑x_1 < u then (RW u f (sp u) (x ∘ ⇑(Equiv.swap x_1 j))).det else 0) = 0
  rw [sum_filter]; /-> ⊢ (RW u f (sp u) x).det = ∑ a, if ↑a < u then (RW u f (sp u) (x ∘ ⇑(Equiv.swap a j))).det else 0 -/ linarith
def VN (y : Space) := (nuclei.map fun n => n.1/‖y-n.2‖).sum
lemma hfu {u f} {E0} (bd : E0 ∈ lowerBounds ((SY u).energy '' {ψ | (SY u).IsState ψ})) (o : ON u f) (al : (SY u).Allowed (SD u fun _ => f)) (c : ∀ i, ContDiff ℝ (⊤:ℕ∞) (f i).f) {g : Fin 9 → Fin 3 → H1} (d : ∀ i, DR (f i) (g i))
 {n : Fin 9 → Fin 9 → ℝ} (hn : ∀ k l, HI (fun y => VN y*(f k y*f l y)) (n k l))
 {v : Fin 9 → Fin 9 → Fin 9 → Fin 9 → ℝ} (h : ∀ a b c d, HI (fun z : Space×Space => 1/‖z.1-z.2‖*(f a z.1*f b z.1*(f c z.2*f d z.2))) (v a b c d)) (sy : ∀ a b c d, v a b c d=v c d a b) :
 E0≤∑ i, (1/2*∑ k, ip (g i k) (g i k)-n i i)+1/2*∑ i, ∑ j, (v i i j j-if sp u i=sp u j then v i j j i else 0)+nuclearRepulsion nuclei := by
  have C : ContDiff ℝ (⊤:ℕ∞) (SD u fun _ => f).f := by
    rw [funext (SD_ap _ _)]; /-> ⊢ ContDiff ℝ ↑⊤ fun x => ∑ p, sg u p * ∏ i, HS.f (f (p i)) (x i) -/ exact .sum fun p _ => contDiff_const.mul (contDiff_prod fun i _ => (c _).comp (contDiff_apply ℝ Space i))
  --> C : ContDiff ℝ (↑⊤) (HS.f (SD u fun x => f))
  let G i k := SD u fun j => if j=i then fun l => g l k else f
  refine (cutoff bd C al _ (fun _ => rfl) G (fun i k x => (lined C x _).unique ?_) ((((sc2 o _ h sy).sub (HI.sum (s:=univ) fun i _ => sc1 o f VN hn i)).add ((hip (SD u fun _ => f) (SD u fun _ => f)).mul (nuclearRepulsion nuclei))).cg (fun x => ?_) rfl) (by rw [sc0 o]; exact NNp u)).trans_eq ?_
  --> i : Fin 9;  k : Fin 3;  x : Fin 9 → Space
  --> ⊢ HasDerivAt (fun t => HS.f (SD u fun x => f) (x + t • EK i k)) (HS.f (G i k) x) 0
  · simp only [G,SD_ap]; refine .fun_sum fun p _ => .const_mul _ ?_
    --> p : PM;  x✝ : p ∈ univ
    --> ⊢ HasDerivAt (fun t => ∏ i_1, HS.f (f (p i_1)) ((x + t • EK i k) i_1)) (∏ i_1, HS.f ((if i_1 = i then fun l => g l k else f) (p i_1)) (x i_1)) 0
    simp only [Fin.prod_univ_succAbove _ i,EK,Pi.add_apply,Pi.smul_apply,Pi.single_apply,Fin.succAbove_ne,if_true,if_false,smul_zero,add_zero]
    --> ⊢ HasDerivAt (fun t => HS.f (f (p i)) (x i + t • ek k) * ∏ x_1, HS.f (f (p (i.succAbove x_1))) (x (i.succAbove x_1))) (HS.f (g (p i) k) (x i) * ∏ x_1, HS.f (f (p (i.succAbove x_1))) (x (i.succAbove x_1))) 0
    exact (d _ k _).mul_const _
  --> x : XN
  --> ⊢ ∑ i, ∑ j < i, 1 / ‖(x i, x j).1 - (x i, x j).2‖ * (HS.f (SD u fun x => f) x * HS.f (SD u fun x => f) x) - ∑ i, VN (x i) * (HS.f (SD u fun j => if j = i then f else f) x * HS.f (SD u fun j => if j = i then f else f) x) + nuclearRepulsion nuclei * (HS.f (SD u fun x => f) x * HS.f (SD u fun x => f) x) = PV x * (HS.f (SD u fun x => f) x * HS.f (SD u fun x => f) x)
  · simp only [ite_self,← sum_mul,PV,coulomb,VN,sum_sub_distrib]; /-> ⊢ (∑ i, ∑ i_1 < i, 1 / ‖x i - x i_1‖) * … - (∑ i, (List.map (fun n => n.1 / ‖x i - n.2‖) nuclei).sum) * … + nuclearRepulsion nuclei * … = (∑ x_1, ∑ j < x_1, 1 / ‖x x_1 - x j‖ - ∑ i, (List.map (fun n => n.1 / ‖x i - n.2‖) nuclei).sum + nuclearRepulsion nuclei) * (HS.f (SD u fun x => f) x * HS.f (SD u fun x => f) x) -/ ring
  --> ⊢ (∑ i, ∑ k, 1 / 2 * ip (G i k) (G i k) + (NN u * (1 / 2 * …) - ∑ i, ∑ p, sg u p * sg u p * n (p i) (p i) + nuclearRepulsion nuclei * ip (SD u fun x => f) (SD u fun x => f))) / ip (SD u fun x => f) (SD u fun x => f) = ∑ i, (1 / 2 * ∑ k, ip (g i k) (g i k) - n i i) + 1 / 2 * ∑ i, ∑ j, (v i i j j - if sp u i = sp u j then v i j j i else 0) + nuclearRepulsion nuclei
  · have K (k) : ∑ i, ip (G i k) (G i k)=NN u*∑ i, ip (g i k) (g i k) := by
      rw [← scs1]; sc i hi; rw [ip]; /-> i : Fin 9;  hi : i ∈ univ  ⊢ ∫ (x : XN), HS.f (G i k) x * HS.f (G i k) x = ∑ p, sg u p * sg u p * ip (g (p i) k) (g (p i) k) -/ simpa only [one_mul] using (sc1 o (fun l => g l k) (fun _ => 1) (fun k l => (hip _ _).mul 1) i).2
    rw [sc0 o,div_eq_iff (NNp u).ne',scs1 u fun i => n i i,sum_comm]
    --> ⊢ ∑ y, ∑ x, 1 / 2 * ip (G x y) (G x y) + (… - NN u * ∑ i, n i i + nuclearRepulsion nuclei * NN u) = (… + nuclearRepulsion nuclei) * NN u
    simp only [sum_sub_distrib,← mul_sum,K]; rw [sum_comm]; /-> ⊢ 1 / 2 * (NN u * ∑ y, ∑ x, ip (g y x) (g y x)) + (NN u * (1 / 2 * (∑ x, ∑ x_1, v x x x_1 x_1 - ∑ x, ∑ x_1, if sp u x = sp u x_1 then v x x_1 x_1 x else 0)) - NN u * ∑ i, n i i + nuclearRepulsion nuclei * NN u) = (1 / 2 * ∑ i, ∑ k, ip (g i k) (g i k) - ∑ i, n i i + 1 / 2 * (∑ x, ∑ x_1, v x x x_1 x_1 - ∑ x, ∑ x_1, if sp u x = sp u x_1 then v x x_1 x_1 x else 0) + nuclearRepulsion nuclei) * NN u -/ ring

end
section
open Numerics hiding gk g1 ov cb t1 t2
set_option maxRecDepth 10000
def Facts.gs_ (F : Facts) := F.1
def Facts.ix_ (F : Facts) := F.2.1
def Facts.go_ (F : Facts) := F.2.2.1
def Facts.w_ (F : Facts) := F.2.2.2.1
def Facts.qs_ (F : Facts) := F.2.2.2.2.1
def Facts.eps_ (F : Facts) := F.2.2.2.2.2.1
def Facts.de_ (F : Facts) := F.2.2.2.2.2.2.1
def Facts.et_ (F : Facts) := F.2.2.2.2.2.2.2.1
def Facts.la_ (F : Facts) := F.2.2.2.2.2.2.2.2.1
def Facts.cx_ (F : Facts) := F.2.2.2.2.2.2.2.2.2.1
def Facts.ui_ (F : Facts) := F.2.2.2.2.2.2.2.2.2.2.1
def Facts.aa_ (F : Facts) := F.2.2.2.2.2.2.2.2.2.2.2.1
def Facts.ZZ_ (F : Facts) := F.2.2.2.2.2.2.2.2.2.2.2.2.1
def Facts.Q_ (F : Facts) := F.2.2.2.2.2.2.2.2.2.2.2.2.2.1
def Facts.r0_ (F : Facts) := F.2.2.2.2.2.2.2.2.2.2.2.2.2.2.1
def Facts.rad_ (F : Facts) := F.2.2.2.2.2.2.2.2.2.2.2.2.2.2.2.1
def Facts.grid_ (F : Facts) := F.2.2.2.2.2.2.2.2.2.2.2.2.2.2.2.2.1
def Facts.core_ (F : Facts) := F.2.2.2.2.2.2.2.2.2.2.2.2.2.2.2.2.2.1
def Facts.LL_ (F : Facts) := F.2.2.2.2.2.2.2.2.2.2.2.2.2.2.2.2.2.2.1
def Facts.Gn_ (F : Facts) := F.2.2.2.2.2.2.2.2.2.2.2.2.2.2.2.2.2.2.2.1
macro "Σ " i:ident n:num ", " b:term:67 : term => `(∑ $i:ident ∈ Finset.range $n, $b)
macro "sr " i:ident h:ident : tactic => `(tactic| (refine Finset.sum_congr rfl fun $i $h => ?_; rw [Finset.mem_range] at $h:ident))
lemma sle {n} {f g : ℕ → ℝ} (h : ∀ i< n, f i≤ g i) : ∑ i ∈ range n, f i≤∑ i ∈ range n, g i := sum_le_sum fun i k => h i (mem_range.1 k)
lemma HI.sr {α : Type} [MeasureSpace α] {n} {f : ℕ → α → ℝ} {v : ℕ → ℝ} (h : ∀ i< n, HI (f i) (v i)) : HI (fun x => ∑ i ∈ range n, f i x) (∑ i ∈ range n, v i) := .sum fun i k => h i (mem_range.1 k)
lemma ngk : Numerics.gk=gk := rfl
lemma ng1 : Numerics.g1=g1 := rfl
def bG (p : ℕ) : GA := ⟨fun k => gc p k,gs p,gm p⟩
def bW (j : ℕ) : GA := ⟨fun k => gc (ix j) k,gs (ix j),wv j⟩
def bV (s a : ℕ) : GA := ⟨fun k => zp s k,ws a,wm a⟩
def nC (A : ℕ) : Space := WithLp.toLp 2 fun k => nuc A k
def γ (p : ℕ) : H1 := (bG p).h
def Vw : H1 := Σ j 81, (bW j).h
def WR (y : Space) := Σ A 5, Σ b 4, rho A b*wk (rs b) (ds y (nC A))
lemma VNe (y) : VN y=Σ A 5, nz A/‖y-nC A‖ := by
  have : nuclei=[(nz 0,nC 0),(nz 1,nC 1),(nz 2,nC 2),(nz 3,nC 3),(nz 4,nC 4)] := by
    simp [nuclei,nz,nC,funext_iff,Fin.forall_fin_succ,nuc]
  simp [VN,this,sum_range_succ,add_assoc]
lemma rcell {r : ℝ} (h : 0< r) : ∃ i<1060001, (∀ m s, 0< s → lo m s i≤ m*gk s (r^2)) ∧ 0≤ iv (i+1) ∧ iv (i+1)≤1/r ∧ (i≠0 → 1/r≤ iv i) := by
  have K (n : ℕ) : ∃ i≤ n, rr i≤ r ∧ (i< n → r≤ rr (i+1)) := by
    induction n with
    --> ⊢ ∃ i ≤ 0, rr i ≤ r ∧ (i < 0 → r ≤ rr (i + 1))
    | zero => exact ⟨0,le_rfl,by simp [rr,h.le],by simp⟩
    | succ n ih =>
      --> ih : ∃ i ≤ n, rr i ≤ r ∧ (i < n → r ≤ rr (i + 1))
      --> ⊢ ∃ i ≤ n + 1, rr i ≤ r ∧ (i < n + 1 → r ≤ rr (i + 1))
      obtain ⟨i,a,b,c⟩ := ih
      --> i : ℕ;  a : i ≤ n;  b : rr i ≤ r;  c : i < n → r ≤ rr (i + 1)
      by_cases k : rr (n+1)≤ r
      --> k : rr (n + 1) ≤ r
      · exact ⟨_,le_rfl,k,by simp⟩
      --> k : ¬rr (n + 1) ≤ r
      · exact ⟨i,by omega,b,by grind⟩
  obtain ⟨i,a,b,c⟩ := K 1060000
  --> i : ℕ;  a : i ≤ 1060000;  b : rr i ≤ r;  c : i < 1060000 → r ≤ rr (i + 1)
  have p (i) : 0≤ rr i := by unfold rr; /-> ⊢ 0 ≤ if i = 0 then 0 else 5e-6 * rexp (↑i * 18e-6) -/ positivity
  refine ⟨i,by omega,fun m s k => ?_,?_,?_,fun n => ?_⟩
  --> m s : ℝ;  k : 0 < s  ⊢ lo m s i ≤ m * gk s (r ^ 2)
  · rw [lo,ngk]; have := p i; split_ifs with x y
    --> this : 0 ≤ rr i;  x : m < 0  ⊢ m * gk s (rr i ^ 2) ≤ m * gk s (r ^ 2)
    · exact mul_le_mul_of_nonpos_left (gkm k (by gcongr)) x.le
    --> this : 0 ≤ rr i;  x : ¬m < 0;  y : i < 1060000  ⊢ m * gk s (rr (i + 1) ^ 2) ≤ m * gk s (r ^ 2)
    · exact mul_le_mul_of_nonneg_left (gkm k (pow_le_pow_left₀ h.le (c y) 2)) (not_lt.1 x)
    --> this : 0 ≤ rr i;  x : ¬m < 0;  y : ¬i < 1060000  ⊢ m * 0 ≤ m * gk s (r ^ 2)
    · exact mul_le_mul_of_nonneg_left (gk0 ..) (not_lt.1 x)
  --> ⊢ 0 ≤ iv (i + 1)
  · have := p (i+1); unfold iv; /-> this : 0 ≤ rr (i + 1)  ⊢ 0 ≤ if i + 1 ≤ 1060000 then 1 / rr (i + 1) else 0 -/ positivity
  --> ⊢ iv (i + 1) ≤ 1 / r
  · unfold iv; split_ifs; /-> h✝ : i + 1 ≤ 1060000  ⊢ 1 / rr (i + 1) ≤ 1 / r -/ exacts [one_div_le_one_div_of_le h (c (by omega)),by positivity]
  --> n : i ≠ 0  ⊢ 1 / r ≤ iv i
  · rw [iv,if_pos a]; /-> ⊢ 1 / r ≤ 1 / rr i -/ exact one_div_le_one_div_of_le (by rw [rr,if_neg n]; positivity) b
def Qf (d : ℝ) := q0+Σ a 7, qm a*gk (qs a) d
lemma QR (F : Facts) {r : ℝ} (h : 0< r) (x y : ℝ) : 2*(x*y)-Qf (r^2)*(y*y)≤(1/r-wc-wk 0 (r^2))*(x*x) := by
  obtain ⟨i,a,b,-,c,-⟩ := rcell h
  --> i : ℕ;  a : i < 1060001;  b : ∀ (m s : ℝ), 0 < s → lo m s i ≤ m * gk s (r ^ 2)
  --> c : iv (i + 1) ≤ 1 / r
  obtain ⟨p,q⟩ := F.Q_ i a
  --> p : Rl i > 0;  q : Rl i * (q0 + ∑ a ∈ range 7, lo (qm a) (qs a) i) ≥ 1
  have A := sle fun a k => b (-wm a) _ (F.w_ a k).1
  --> A : ∑ i_1 ∈ range 4, lo (-wm i_1) (ws i_1) i ≤ ∑ i ∈ range 4, -wm i * gk (ws i) (r ^ 2)
  have B := sle fun a k => b (qm a) _ (F.qs_ a k)
  --> B : ∑ i_1 ∈ range 7, lo (qm i_1) (qs i_1) i ≤ ∑ i ∈ range 7, qm i * gk (qs i) (r ^ 2)
  have C : Rl i≤1/r-wc-wk 0 (r^2) := by simp only [Rl,wk,ngk,add_zero,neg_mul,sum_neg_distrib] at A ⊢; /-> A : ∑ i_1 ∈ range 4, lo (-wm i_1) (ws i_1) i ≤ -∑ x ∈ range 4, wm x * gk (ws x) (r ^ 2)  ⊢ iv (i + 1) - wc + ∑ a ∈ range 4, lo (-wm a) (ws a) i ≤ 1 / r - wc - ∑ x ∈ range 4, wm x * gk (ws x) (r ^ 2) -/ linarith
  have D : 1≤Rl i*Qf (r^2) := by unfold Qf; /-> ⊢ 1 ≤ Rl i * (q0 + ∑ a ∈ range 7, qm a * gk (qs a) (r ^ 2)) -/ nlinarith
  refine le_trans (le_of_mul_le_mul_left ?_ p) (mul_le_mul_of_nonneg_right C (mul_self_nonneg x))
  --> ⊢ Rl i * (2 * (x * y) - Qf (r ^ 2) * (y * y)) ≤ Rl i * (Rl i * (x * x))
  linarith [sq_nonneg (Rl i*x-y),mul_le_mul_of_nonneg_right D (mul_self_nonneg y)]
lemma Vwa (F : Facts) (y) : Vw y=Σ j 81, wv j*gk (gs (ix j)) (ds y (bW j).c) := by
  rw [Vw,sum_ap]; sr j h; /-> j : ℕ;  h : j < 81  ⊢ HS.f (bW j).h y = wv j * gk (gs (ix j)) (ds y.ofLp (bW j).c) -/ exact Gha (A:=bW j) (F.ix_ j (by omega)).1 y
lemma radb (F : Facts) {A} (k : A<5) {r : ℝ} (h : 0< r) : nz A/r-cA A-(Σ b 4, rho A b*wk (rs b) (r^2))+(Σ j 81, if go (ix j)=A then wv j*gk (gs (ix j)) (r^2) else 0)≤ eps A/r^2 := by
  obtain ⟨i,a,b,p,c,d⟩ := rcell h
  --> i : ℕ;  a : i < 1060001;  b : ∀ (m s : ℝ), 0 < s → lo m s i ≤ m * gk s (r ^ 2);  p : 0 ≤ iv (i + 1)
  --> c : iv (i + 1) ≤ 1 / r;  d : i ≠ 0 → 1 / r ≤ iv i
  have R := F.rad_ i a A k
  --> R : (eps A * iv (i + 1) ^ 2 - nz A * iv (max i 1) + cA A + ∑ b ∈ range 4, ∑ a ∈ range 4, lo (rho A b * wm a) (ws a + rs b) i + ∑ j ∈ range 81, if go (ix j) = A then lo (-wv j) (gs (ix j)) i else 0) ≥ 0
  have e := F.eps_ A k
  --> e : eps A ≥ 0
  have X : (Σ b 4, Σ a 4, lo (rho A b*wm a) (ws a+rs b) i)≤Σ b 4, rho A b*wk (rs b) (r^2) := sle fun j hj => by
    --> j : ℕ;  hj : j < 4
    --> ⊢ ∑ a ∈ range 4, lo (rho A j * wm a) (ws a + rs j) i ≤ rho A j * wk (rs j) (r ^ 2)
    rw [wk,mul_sum]; /-> ⊢ … ≤ ∑ i ∈ range 4, rho A j * (wm i * Numerics.gk (ws i + rs j) (r ^ 2)) -/ exact sle fun a ha => (b _ _ (add_pos_of_pos_of_nonneg (F.w_ a ha).1 (F.w_ j hj).2.2)).trans_eq (mul_assoc ..)
  have Y : (Σ j 81, if go (ix j)=A then lo (-wv j) (gs (ix j)) i else 0)≤ -Σ j 81, if go (ix j)=A then wv j*gk (gs (ix j)) (r^2) else 0 := by
    rw [← sum_neg_distrib]; refine sle fun j hj => ?_; split_ifs
    --> j : ℕ;  hj : j < 81;  h✝ : go (ix j) = A
    --> ⊢ lo (-wv j) (gs (ix j)) i ≤ -(wv j * gk (gs (ix j)) (r ^ 2))
    exacts [(b _ _ (F.ix_ j (by omega)).1).trans_eq (neg_mul ..),by simp]
  have Z : eps A*iv (i+1)^2-nz A*iv (max i 1)≤ eps A*(1/r)^2-nz A*(1/r) := by
    by_cases z : i=0
    --> z : i = 0
    · subst z; have := F.r0_ A k
      --> a : 0 < 1060001;  b : ∀ (m s : ℝ), 0 < s → lo m s 0 ≤ m * gk s (r ^ 2);  p : 0 ≤ iv (0 + 1)
      --> c : iv (0 + 1) ≤ 1 / r;  d : 0 ≠ 0 → 1 / r ≤ iv 0
      --> R : (eps A * iv (0 + 1) ^ 2 - nz A * iv (max 0 1) + cA A + ∑ b ∈ range 4, ∑ a ∈ range 4, lo (rho A b * wm a) (ws a + rs b) 0 + ∑ j ∈ range 81, if go (ix j) = A then lo (-wv j) (gs (ix j)) 0 else 0) ≥ 0
      --> X : ∑ b ∈ range 4, ∑ a ∈ range 4, lo (rho A b * wm a) (ws a + rs b) 0 ≤ ∑ b ∈ range 4, rho A b * wk (rs b) (r ^ 2)
      --> Y : (∑ j ∈ range 81, if go (ix j) = A then lo (-wv j) (gs (ix j)) 0 else 0) ≤ …
      --> this : eps A * iv 1 ≥ nz A
      --> ⊢ eps A * iv (0 + 1) ^ 2 - nz A * iv (max 0 1) ≤ eps A * (1 / r) ^ 2 - nz A * (1 / r)
      have := mul_nonneg (sub_nonneg.2 c) (add_nonneg (sub_nonneg.2 this) (mul_nonneg e (p.trans c)))
      --> this : 0 ≤ (1 / r - iv (0 + 1)) * (eps A * iv 1 - nz A + eps A * (1 / r))
      simp only [zero_add,Nat.zero_max] at this ⊢; /-> this : 0 ≤ (1 / r - iv 1) * (eps A * iv 1 - nz A + eps A * (1 / r))  ⊢ eps A * iv 1 ^ 2 - nz A * iv 1 ≤ eps A * (1 / r) ^ 2 - nz A * (1 / r) -/ linarith
    --> z : ¬i = 0
    · rw [max_eq_left (by omega)]; have := d z; have : 0≤ nz A := Nat.cast_nonneg _; /-> ⊢ eps A * iv (i + 1) ^ 2 - nz A * iv i ≤ eps A * (1 / r) ^ 2 - nz A * (1 / r) -/ gcongr
  linear_combination R+X+Y+Z
lemma hard (F : Facts) {u : H1} {g v w} (d : DR u g) (hv : ∀ z, Integrable fun y => 1/‖y-z‖*(u y*u y)) (ev : ∫ y, VN y*(u y*u y)=v) (ew : ∫ y, WR y*(u y*u y)=w) : v-(Σ A 5, cA A)*ip u u-w+ip u (ml Vw u)≤4*(Σ A 5, eps A)*∑ k, ip (g k) (g k) := by
  have I {s} (h : 0< s) (c) := HI.of ((gkb h (a:=fun y : Space => y) (b:=fun _ => c) (by fun_prop) (by fun_prop)).im (hip u u).1)
  --> I : ∀ {s : ℝ}, 0 < s → ∀ (c : Fin 3 → ℝ), HI (fun x => gk s (ds x.ofLp c) * (HS.f u x * HS.f u x)) (∫ (x : Space), gk s (ds x.ofLp c) * (HS.f u x * HS.f u x))
  have a (A) := (HI.of (hv (nC A))).mul (nz A)
  --> a : ∀ (A : ℕ), HI (fun x => nz A * (1 / ‖x - nC A‖ * (HS.f u x * HS.f u x))) (nz A * ∫ (x : Space), 1 / ‖x - nC A‖ * (HS.f u x * HS.f u x))
  have b (A) := HI.sr fun b hb => (HI.sr fun a ha => (I (add_pos_of_pos_of_nonneg (F.w_ a ha).1 (F.w_ b hb).2.2) (nC A)).mul (wm a)).mul (rho A b)
  --> b : ∀ (A : ℕ), HI (fun x => ∑ i ∈ range 4, rho A i * ∑ i_1 ∈ range 4, wm i_1 * (gk (ws i_1 + rs i) (ds x.ofLp (nC A).ofLp) * (HS.f u x * HS.f u x))) (∑ i ∈ range 4, rho A i * ∑ i_1 ∈ range 4, wm i_1 * ∫ (x : Space), gk (ws i_1 + rs i) (ds x.ofLp (nC A).ofLp) * (HS.f u x * HS.f u x))
  have c (A) := HI.sr (n:=81) fun j h => (I (F.ix_ j (by omega)).1 (nC A)).mul (if go (ix j)=A then wv j else 0)
  --> c : ∀ (A : ℕ), HI (fun x => ∑ i ∈ range 81, (if go (ix i) = A then wv i else 0) * (gk (gs (ix i)) (ds x.ofLp (nC A).ofLp) * (HS.f u x * HS.f u x))) (∑ i ∈ range 81, (if go (ix i) = A then wv i else 0) * ∫ (x : Space), gk (gs (ix i)) (ds x.ofLp (nC A).ofLp) * (HS.f u x * HS.f u x))
  have := sle fun A k => hardy d (nC A) (F.eps_ A k) ((((a A).sub ((hip u u).mul (cA A))).sub (b A)).add (c A)) fun y n => by
    --> A : ℕ;  k : A < 5;  y : Space;  n : y ≠ nC A
    --> ⊢ nz A * (1 / ‖y - nC A‖ * (HS.f u y * HS.f u y)) - cA A * (HS.f u y * HS.f u y) - ∑ i ∈ range 4, rho A i * ∑ i_1 ∈ range 4, wm i_1 * (gk (ws i_1 + rs i) (ds y.ofLp (nC A).ofLp) * (HS.f u y * HS.f u y)) + ∑ i ∈ range 81, (if go (ix i) = A then wv i else 0) * (gk (gs (ix i)) (ds y.ofLp (nC A).ofLp) * (HS.f u y * HS.f u y)) ≤ eps A / ds y.ofLp (nC A).ofLp * (HS.f u y * HS.f u y)
    refine le_of_eq_of_le ?_ (dsn y _ ▸ mul_le_mul_of_nonneg_right (radb F k (norm_pos_iff.2 (sub_ne_zero.2 n))) (mul_self_nonneg (u y)) : _≤ eps A/ds y (nC A)*(u y*u y))
    --> ⊢ … = (nz A / ‖y - nC A‖ - cA A - ∑ b ∈ range 4, rho A b * wk (rs b) (ds y.ofLp (nC A).ofLp) + ∑ j ∈ range 81, if go (ix j) = A then wv j * gk (gs (ix j)) (ds y.ofLp (nC A).ofLp) else 0) * (HS.f u y * HS.f u y)
    simp only [dsn,wk,ngk,add_mul,sub_mul,sum_mul,mul_assoc,ite_mul,zero_mul,div_eq_mul_inv,one_mul]
  simp only [sum_add_distrib,sum_sub_distrib] at this
  refine le_of_eq_of_le ?_ (this.trans_eq (by rw [← sum_mul,← mul_sum]))
  refine congrArg₂ _ (congrArg₂ _ (congrArg₂ _ ?_ (sum_mul ..)) ?_) ?_
  --> ⊢ v = ∑ x ∈ range 5, nz x * ∫ (x_1 : Space), 1 / ‖x_1 - nC x‖ * (HS.f u x_1 * HS.f u x_1)
  · rw [← ev]; /-> ⊢ ∫ (y : Space), VN y * (HS.f u y * HS.f u y) = … -/ exact ((HI.sr fun A _ => a A).cg (fun y => by rw [VNe,sum_mul]; scs; ring) rfl).2
  --> ⊢ w = ∑ x ∈ range 5, ∑ x_1 ∈ range 4, rho x x_1 * ∑ x_2 ∈ range 4, wm x_2 * ∫ (x_3 : Space), gk (ws x_2 + rs x_1) (ds x_3.ofLp (nC x).ofLp) * (HS.f u x_3 * HS.f u x_3)
  · rw [← ew]; /-> ⊢ ∫ (y : Space), WR y * (HS.f u y * HS.f u y) = … -/ exact ((HI.sr (n:=5) fun A _ => b A).cg (fun y => by simp only [WR,wk,ngk,sum_mul,mul_assoc]) rfl).2
  --> ⊢ ip u ((ml Vw) u) = ∑ x ∈ range 5, ∑ x_1 ∈ range 81, (if go (ix x_1) = x then wv x_1 else 0) * ∫ (x_2 : Space), gk (gs (ix x_1)) (ds x_2.ofLp (nC x).ofLp) * (HS.f u x_2 * HS.f u x_2)
  · rw [ip]; refine ((HI.sr fun A _ => c A).cg (fun y => ?_) rfl).2
    --> y : Space
    --> ⊢ ∑ i ∈ range 5, ∑ i_1 ∈ range 81, (if go (ix i_1) = i then wv i_1 else 0) * (gk (gs (ix i_1)) (ds y.ofLp (nC i).ofLp) * (HS.f u y * HS.f u y)) = HS.f u y * ((ml Vw) u).f y
    rw [sum_comm,ml_ap,Vwa F,sum_mul,mul_sum]; sr j h
    --> j : ℕ;  h : j < 81
    --> ⊢ ∑ x ∈ range 5, (if go (ix j) = x then wv j else 0) * (gk (gs (ix j)) (ds y.ofLp (nC x).ofLp) * (HS.f u y * HS.f u y)) = HS.f u y * (wv j * gk (gs (ix j)) (ds y.ofLp (bW j).c) * HS.f u y)
    have := F.go_ j h
    --> this : go (ix j) < 5
    simp [this,bW,gc,nC]; /-> ⊢ wv j * (gk (gs (ix j)) (ds y.ofLp fun k => nuc (go (ix j)) ↑k) * (HS.f u y * HS.f u y)) = HS.f u y * (wv j * gk (gs (ix j)) (ds y.ofLp fun k => nuc (go (ix j)) ↑k) * HS.f u y) -/ ring
def InC (k a b : ℕ) (x : ℝ) := (a≠0 → gr k a≤ x) ∧ (b<4096 → x≤ gr k b)
lemma g1m {s a b} (h : 0< s) (k : a^2≤ b^2) : g1 s b≤ g1 s a := by unfold g1; gcongr ?_/_; /-> ⊢ rexp (-b ^ 2 / s) ≤ rexp (-a ^ 2 / s) -/ exact exp_le_exp.2 (div_le_div_of_nonneg_right (neg_le_neg k) h.le)
lemma enb {s k a b x} (h : 0< s) (I : InC k a b x) (m c) : 0≤ en m s c k a b ∧ (m<0 → g1 s (x-c)≤ en m s c k a b) ∧ (¬m<0 → en m s c k a b≤ g1 s (x-c)) := by
  rw [en,ng1]; refine ⟨by split_ifs <;> simp [g10],fun n => ?_,fun n => ?_⟩
  --> n : m < 0
  --> ⊢ g1 s (x - c) ≤ if m < 0 then g1 s (max 0 (max (if a = 0 then 0 else gr k a - c) (if b < 4096 then c - gr k b else 0))) else if a > 0 ∧ b < 4096 then min (g1 s (gr k a - c)) (g1 s (gr k b - c)) else 0
  · rw [if_pos n]; apply g1m h; rw [← sq_abs (x-c)]; apply pow_le_pow_left₀ (le_max_left ..); unfold InC at I; /-> I : (a ≠ 0 → gr k a ≤ x) ∧ (b < 4096 → x ≤ gr k b)  ⊢ max 0 (max (if a = 0 then 0 else gr k a - c) (if b < 4096 then c - gr k b else 0)) ≤ |x - c| -/ grind
  --> n : ¬m < 0
  --> ⊢ (if m < 0 then g1 s (max 0 (max (if a = 0 then 0 else gr k a - c) (if b < 4096 then c - gr k b else 0))) else if a > 0 ∧ b < 4096 then min (g1 s (gr k a - c)) (g1 s (gr k b - c)) else 0) ≤ g1 s (x - c)
  · rw [if_neg n]; split_ifs with p
    --> p : a > 0 ∧ b < 4096  ⊢ min (g1 s (gr k a - c)) (g1 s (gr k b - c)) ≤ g1 s (x - c)
    · have := I.1 p.1.ne'; have := I.2 p.2
      --> this✝ : gr k a ≤ x;  this : x ≤ gr k b
      rcases le_total x c with q|q
      --> q : x ≤ c
      exacts [min_le_of_left_le (g1m h (by nlinarith)),min_le_of_right_le (g1m h (by nlinarith))]
    --> p : ¬(a > 0 ∧ b < 4096)  ⊢ 0 ≤ g1 s (x - c)
    · exact g10 ..
def InD (k l a : ℕ) (x : ℝ) := (a+1)*wd l≤4096 ∧ InC k (a*wd l) ((a+1)*wd l) x
lemma InD.sp {k l a x} (h : InD k (l+1) a x) : ∃ i<2, InD k l (2*a+i) x := by
  have p : 0<2^l := by positivity
  by_cases c : x≤ gr k ((2*a+1)*2^l)
  --> c : x ≤ gr k ((2 * a + 1) * 2 ^ l)
  on_goal 1 => use 0
  on_goal 2 => use 1
  --> ⊢ 0 < 2 ∧ InD k l (2 * a + 0) x
  all_goals (unfold InD InC wd at *; ring_nf at h c ⊢; grind)
lemma InT (k x) : ∃ a<32, InD k 7 a x := by
  have h : InD k 12 0 x := by simp [InD,InC,wd]
  iterate 5 obtain ⟨_,_,h⟩ := h.sp
  --> left✝⁴ : w✝⁴ < 2;  h✝³ : InD k 11 (2 * 0 + w✝⁴) x;  left✝³ : w✝³ < 2
  --> h✝² : InD k 10 (2 * (2 * 0 + w✝⁴) + w✝³) x;  left✝² : w✝² < 2
  --> h✝¹ : InD k 9 (2 * (2 * (2 * 0 + w✝⁴) + w✝³) + w✝²) x;  left✝¹ : w✝¹ < 2
  --> h✝ : InD k 8 (2 * (2 * (2 * (2 * 0 + w✝⁴) + w✝³) + w✝²) + w✝¹) x;  left✝ : w✝ < 2
  --> h : InD k 7 (2 * (2 * (2 * (2 * (2 * 0 + w✝⁴) + w✝³) + w✝²) + w✝¹) + w✝) x
  exact ⟨_,by omega,h⟩
lemma octr (F : Facts) {t} (ht : t<2) (y : Space) : 0≤(if t=0 then cc else tk/2)+Σ j 276, Numerics.co t j*gk (gs (ix j)) (ds y (bW j).c) := by
  by_contra N
  --> N : ¬0 ≤ (if t = 0 then cc else tk / 2) + ∑ j ∈ range 276, co t j * gk (gs (ix j)) (ds y.ofLp (bW j).c)
  --> ⊢ False
  have K {l a b c} (A : InD 0 l a (y 0)) (B : InD 1 l b (y 1)) (C : InD 2 l c (y 2)) : ¬cell t l a b c≥0 := fun h => N (by
    --> l a b c : ℕ;  A : InD 0 l a (y.ofLp 0);  B : InD 1 l b (y.ofLp 1);  C : InD 2 l c (y.ofLp 2)
    --> h : cell t l a b c ≥ 0
    --> ⊢ 0 ≤ (if t = 0 then cc else tk / 2) + ∑ j ∈ range 276, co t j * gk (gs (ix j)) (ds y.ofLp (bW j).c)
    refine le_trans h (add_le_add le_rfl (sle fun j hj => ?_))
    --> j : ℕ;  hj : j < 276
    --> ⊢ tb t l 0 a j * tb t l 1 b j * tb t l 2 c j ≤ co t j * gk (gs (ix j)) (ds y.ofLp (bW j).c)
    have L {k a x} (h : InD k l a x) : a*wd l<4096 := by have : 0< wd l := Nat.two_pow_pos l; linarith [h.1]
    have s := (F.ix_ j hj).1
    --> s : gs (ix j) > 0
    simp only [tb,L A,L B,L C,if_true,one_ne_zero,two_ne_zero,if_false,one_mul,gkp,Fin.prod_univ_three,mul_assoc]
    --> ⊢ co t j * (en (co t j) (gs (ix j)) (gc (ix j) 0) 0 (a * wd l) ((a + 1) * wd l) * (en (co t j) (gs (ix j)) (gc (ix j) 1) 1 (b * wd l) ((b + 1) * wd l) * en (co t j) (gs (ix j)) (gc (ix j) 2) 2 (c * wd l) ((c + 1) * wd l))) ≤ co t j * (g1 (gs (ix j)) (y.ofLp 0 - (bW j).c 0) * (g1 (gs (ix j)) (y.ofLp 1 - (bW j).c 1) * g1 (gs (ix j)) (y.ofLp 2 - (bW j).c 2)))
    obtain ⟨a0,a1,a2⟩ := enb s A.2 (Numerics.co t j) (gc (ix j) 0)
    --> a0 : 0 ≤ en (co t j) (gs (ix j)) (gc (ix j) 0) 0 (a * wd l) ((a + 1) * wd l)
    --> a1 : co t j < 0 → g1 (gs (ix j)) (y.ofLp 0 - gc (ix j) 0) ≤ en (co t j) (gs (ix j)) (gc (ix j) 0) 0 (a * wd l) ((a + 1) * wd l)
    --> a2 : ¬co t j < 0 → en (co t j) (gs (ix j)) (gc (ix j) 0) 0 (a * wd l) ((a + 1) * wd l) ≤ g1 (gs (ix j)) (y.ofLp 0 - gc (ix j) 0)
    obtain ⟨b0,b1,b2⟩ := enb s B.2 (Numerics.co t j) (gc (ix j) 1)
    --> b0 : 0 ≤ en (co t j) (gs (ix j)) (gc (ix j) 1) 1 (b * wd l) ((b + 1) * wd l)
    --> b1 : co t j < 0 → g1 (gs (ix j)) (y.ofLp 1 - gc (ix j) 1) ≤ en (co t j) (gs (ix j)) (gc (ix j) 1) 1 (b * wd l) ((b + 1) * wd l)
    --> b2 : ¬co t j < 0 → en (co t j) (gs (ix j)) (gc (ix j) 1) 1 (b * wd l) ((b + 1) * wd l) ≤ g1 (gs (ix j)) (y.ofLp 1 - gc (ix j) 1)
    obtain ⟨c0,c1,c2⟩ := enb s C.2 (Numerics.co t j) (gc (ix j) 2)
    --> c0 : 0 ≤ en (co t j) (gs (ix j)) (gc (ix j) 2) 2 (c * wd l) ((c + 1) * wd l)
    --> c1 : co t j < 0 → g1 (gs (ix j)) (y.ofLp 2 - gc (ix j) 2) ≤ en (co t j) (gs (ix j)) (gc (ix j) 2) 2 (c * wd l) ((c + 1) * wd l)
    --> c2 : ¬co t j < 0 → en (co t j) (gs (ix j)) (gc (ix j) 2) 2 (c * wd l) ((c + 1) * wd l) ≤ g1 (gs (ix j)) (y.ofLp 2 - gc (ix j) 2)
    by_cases n : Numerics.co t j<0
    --> n : co t j < 0
    · exact mul_le_mul_of_nonpos_left (mul_le_mul (a1 n) (mul_le_mul (b1 n) (c1 n) (g10 ..) b0) (mul_nonneg (g10 ..) (g10 ..)) a0) n.le
    --> n : ¬co t j < 0
    · exact mul_le_mul_of_nonneg_left (mul_le_mul (a2 n) (mul_le_mul (b2 n) (c2 n) c0 (g10 ..)) (mul_nonneg b0 c0) (g10 ..)) (not_lt.1 n))
  have M (l) : ∀ {a b c}, InD 0 l a (y 0) → InD 1 l b (y 1) → InD 2 l c (y 2) → bad t l a b c≠0 := by
    induction l with
    --> ⊢ ∀ {a b c : ℕ}, InD 0 0 a (y.ofLp 0) → InD 1 0 b (y.ofLp 1) → InD 2 0 c (y.ofLp 2) → bad t 0 a b c ≠ 0
    | zero => intro a b c A B C; rw [bad,if_neg (K A B C)]; /-> a b c : ℕ;  A : InD 0 0 a (y.ofLp 0);  B : InD 1 0 b (y.ofLp 1);  C : InD 2 0 c (y.ofLp 2)  ⊢ (if 0 = 0 then 1 else ∑ i ∈ range 2, ∑ j ∈ range 2, ∑ k ∈ range 2, bad t (0 - 1) (2 * a + i) (2 * b + j) (2 * c + k)) ≠ 0 -/ simp
    | succ l ih =>
      --> ih : ∀ {a b c : ℕ}, InD 0 l a (y.ofLp 0) → InD 1 l b (y.ofLp 1) → InD 2 l c (y.ofLp 2) → bad t l a b c ≠ 0
      --> ⊢ ∀ {a b c : ℕ}, InD 0 (l + 1) a (y.ofLp 0) → InD 1 (l + 1) b (y.ofLp 1) → InD 2 (l + 1) c (y.ofLp 2) → bad t (l + 1) a b c ≠ 0
      intro a b c A B C h; rw [bad,if_neg (K A B C),if_neg (by omega)] at h
      --> a b c : ℕ;  A : InD 0 (l + 1) a (y.ofLp 0);  B : InD 1 (l + 1) b (y.ofLp 1)
      --> C : InD 2 (l + 1) c (y.ofLp 2)
      --> h : ∑ i ∈ range 2, ∑ j ∈ range 2, ∑ k ∈ range 2, bad t (l + 1 - 1) (2 * a + i) (2 * b + j) (2 * c + k) = 0
      --> ⊢ False
      simp only [sum_eq_zero_iff,mem_range] at h
      --> h : ∀ i < 2, ∀ i_1 < 2, ∀ i_2 < 2, bad t (l + 1 - 1) (2 * a + i) (2 * b + i_1) (2 * c + i_2) = 0
      obtain ⟨i,hi,A⟩ := A.sp; obtain ⟨j,hj,B⟩ := B.sp; obtain ⟨k,hk,C⟩ := C.sp
      --> i : ℕ;  hi : i < 2;  A : InD 0 l (2 * a + i) (y.ofLp 0);  j : ℕ;  hj : j < 2
      --> B : InD 1 l (2 * b + j) (y.ofLp 1);  k : ℕ;  hk : k < 2;  C : InD 2 l (2 * c + k) (y.ofLp 2)
      exact ih A B C (h i hi j hj k hk)
  obtain ⟨i,hi,A⟩ := InT 0 (y 0); obtain ⟨j,hj,B⟩ := InT 1 (y 1); obtain ⟨k,hk,C⟩ := InT 2 (y 2)
  --> i : ℕ;  hi : i < 32;  A : InD 0 7 i (y.ofLp 0);  j : ℕ;  hj : j < 32;  B : InD 1 7 j (y.ofLp 1)
  --> k : ℕ;  hk : k < 32;  C : InD 2 7 k (y.ofLp 2)
  exact M 7 A B C (F.grid_ i hi j hj k hk t ht)
lemma γa (F : Facts) {p} (h : p<748) (y) : γ p y=(bG p).f y := Gha (A:=bG p) (F.gs_ p h) y
lemma posf (F : Facts) {u : H1} {g} (d : DR u g) : 0≤ tk/2*∑ k, ip (g k) (g k)+ip u (ml Vw u)+cc*ip u u+Σ j 276, fw j*ip (γ (ix j)) u^2 := by
  have I {f} (b : BM f) {j} (h : j<276) : HI _ (Ex (fun y : Space => gk (gs (ix j)) (ds y (bW j).c)) f) := HI.of (b.im (gkh (F.ix_ j h).1 (bW j).c).1)
  --> I : ∀ {f : Space → ℝ}, BM f → ∀ {j : ℕ}, j < 276 → HI (fun x => f x * (fun y => gk (gs (ix j)) (ds y.ofLp (bW j).c)) x) (Ex (fun y => gk (gs (ix j)) (ds y.ofLp (bW j).c)) f)
  have Z : HI (fun _ : Space => 0) 0 := by simp [HI]
  --> Z : HI (fun x => 0) 0
  have A := Z.le (((hip u (ml Vw u)).add ((hip u u).mul cc)).add (.sr fun j h => (I u.b.sq h).mul (pa j))) fun y => by
    --> y : Space
    --> ⊢ 0 ≤ HS.f u y * ((ml Vw) u).f y + cc * (HS.f u y * HS.f u y) + ∑ i ∈ range 276, pa i * (HS.f u y ^ 2 * (fun y => gk (gs (ix i)) (ds y.ofLp (bW i).c)) y)
    have := mul_nonneg (octr F two_pos y) (sq_nonneg (u y))
    --> this : 0 ≤ ((if 0 = 0 then cc else tk / 2) + ∑ j ∈ range 276, co 0 j * gk (gs (ix j)) (ds y.ofLp (bW j).c)) * HS.f u y ^ 2
    simp only [Numerics.co,if_true,add_mul,sum_add_distrib,ite_mul,zero_mul] at this
    --> this : 0 ≤ cc * HS.f u y ^ 2 + ((∑ x ∈ range 276, if x < 81 then wv x * gk (gs (ix x)) (ds y.ofLp (bW x).c) else 0) * HS.f u y ^ 2 + (∑ x ∈ range 276, pa x * gk (gs (ix x)) (ds y.ofLp (bW x).c)) * HS.f u y ^ 2)
    rw [← sum_filter,show (range 276).filter (·<81)=range 81 by ext; simp; omega,← Vwa F,sum_mul] at this
    --> this : 0 ≤ cc * HS.f u y ^ 2 + (HS.f Vw y * HS.f u y ^ 2 + ∑ i ∈ range 276, pa i * gk (gs (ix i)) (ds y.ofLp (bW i).c) * HS.f u y ^ 2)
    simp only [mul_assoc,mul_comm (gk _ _)] at this
    --> this : 0 ≤ cc * HS.f u y ^ 2 + (HS.f Vw y * HS.f u y ^ 2 + ∑ x ∈ range 276, pa x * (HS.f u y ^ 2 * gk (gs (ix x)) (ds y.ofLp (bW x).c)))
    rw [ml_ap]; /-> ⊢ 0 ≤ HS.f u y * (HS.f Vw y * HS.f u y) + cc * (HS.f u y * HS.f u y) + … -/ linarith
  --> A : 0 ≤ ip u ((ml Vw) u) + cc * ip u u + ∑ i ∈ range 276, pa i * Ex (fun y => gk (gs (ix i)) (ds y.ofLp (bW i).c)) fun x => HS.f u x ^ 2
  have B := Z.le (((HI.sum (s:=univ) fun k _ => hip (g k) (g k)).mul (tk/2)).sub (.sr fun j h => (I ((BM.const (gs (ix j)/2)).mul (.sum (s:=univ) fun k _ => (g k).b.sq)) h).mul (pa j))) fun y => by
    --> y : Space
    --> ⊢ 0 ≤ tk / 2 * ∑ i, HS.f (g i) y * HS.f (g i) y - ∑ i ∈ range 276, pa i * ((gs (ix i) / 2 * ∑ i, HS.f (g i) y ^ 2) * (fun y => gk (gs (ix i)) (ds y.ofLp (bW i).c)) y)
    refine (mul_nonneg (octr F one_lt_two y) (by positivity : 0≤∑ k, g k y^2)).trans_eq ?_
    --> ⊢ ((if 1 = 0 then cc else tk / 2) + ∑ j ∈ range 276, co 1 j * gk (gs (ix j)) (ds y.ofLp (bW j).c)) * ∑ k, HS.f (g k) y ^ 2 = …
    simp only [Numerics.co,one_ne_zero,if_false,← sq]; rw [add_mul,sum_mul,sub_eq_add_neg,← sum_neg_distrib]; refine congrArg₂ _ rfl ?_; sr j h; /-> j : ℕ;  h : j < 276  ⊢ -(pa j * gs (ix j) / 2) * gk (gs (ix j)) (ds y.ofLp (bW j).c) * ∑ k, HS.f (g k) y ^ 2 = -(pa j * ((gs (ix j) / 2 * ∑ k, HS.f (g k) y ^ 2) * gk (gs (ix j)) (ds y.ofLp (bW j).c))) -/ ring
  --> B : 0 ≤ tk / 2 * ∑ i, ip (g i) (g i) - ∑ i ∈ range 276, pa i * Ex (fun y => gk (gs (ix i)) (ds y.ofLp (bW i).c)) fun x => gs (ix i) / 2 * ∑ i, HS.f (g i) x ^ 2
  refine (add_nonneg A B).trans ?_
  --> ⊢ (ip u ((ml Vw) u) + cc * ip u u + ∑ i ∈ range 276, pa i * Ex (fun y => gk (gs (ix i)) (ds y.ofLp (bW i).c)) fun x => HS.f u x ^ 2) + (tk / 2 * ∑ i, ip (g i) (g i) - ∑ i ∈ range 276, pa i * Ex (fun y => gk (gs (ix i)) (ds y.ofLp (bW i).c)) fun x => gs (ix i) / 2 * ∑ i, HS.f (g i) x ^ 2) ≤ …
  have C := sle fun j h => mul_le_mul_of_nonneg_left (po3 d (F.ix_ j h).1 (bW j).c) (F.ix_ j h).2.2.1
  --> C : ∑ i ∈ range 276, pa i * ((Ex (fun y => gk (gs (ix i)) (ds y.ofLp (bW i).c)) fun x => HS.f u x ^ 2) - Ex (fun y => gk (gs (ix i)) (ds y.ofLp (bW i).c)) (HS.f u) ^ 2) ≤ ∑ i ∈ range 276, pa i * Ex (fun y => gk (gs (ix i)) (ds y.ofLp (bW i).c)) fun y => gs (ix i) / 2 * ∑ k, HS.f (g k) y ^ 2
  have D : (Σ j 276, fw j*ip (γ (ix j)) u^2)=Σ j 276, pa j*Ex (fun y : Space => gk (gs (ix j)) (ds y (bW j).c)) u^2 := by
    sr j h
    --> j : ℕ;  h : j < 276
    --> ⊢ fw j * ip (γ (ix j)) u ^ 2 = pa j * Ex (fun y => gk (gs (ix j)) (ds y.ofLp (bW j).c)) (HS.f u) ^ 2
    rw [ip,(((I u.b h).mul (gm (ix j))).cg (g:=fun y => γ (ix j) y*u y) (fun y => by rw [γ,Gha (A:=bG _) (F.ix_ j h).1]; simp only [GA.f,bG,bW]; ring) rfl).2,fw]
    --> ⊢ pa j / gm (ix j) ^ 2 * (gm (ix j) * …) ^ 2 = pa j * Ex (fun y => gk (gs (ix j)) (ds y.ofLp (bW j).c)) (HS.f u) ^ 2
    have := (F.ix_ j h).2.1.ne'; /-> this : gm (ix j) ≠ 0 -/ field_simp
  simp only [mul_sub,sum_sub_distrib] at C; /-> C : (∑ x ∈ range 276, pa x * Ex (fun y => gk (gs (ix x)) (ds y.ofLp (bW x).c)) fun x => HS.f u x ^ 2) - ∑ x ∈ range 276, pa x * Ex (fun y => gk (gs (ix x)) (ds y.ofLp (bW x).c)) (HS.f u) ^ 2 ≤ ∑ x ∈ range 276, pa x * Ex (fun y => gk (gs (ix x)) (ds y.ofLp (bW x).c)) fun y => gs (ix x) / 2 * ∑ k, HS.f (g k) y ^ 2 -/ linarith

end
section
open Numerics hiding gk g1 ov cb t1 t2
set_option maxRecDepth 10000
def lc (n : ℕ) (c : ℕ → ℝ) (u : ℕ → H1) : H1 := ∑ p ∈ range n, c p•u p
lemma ipl {n u w} {M : ℕ → ℝ} (h : ∀ p< n, M p=ip w (u p)) (c : ℕ → ℝ) : ∑ p ∈ range n, c p*M p=ip w (lc n c u) := by
  rw [lc,ip_sum]; sr p k; /-> p : ℕ;  k : p < n  ⊢ c p * M p = ip w (c p • u p) -/ rw [h p k,ip_smul]
lemma ipL {n u v} {M : ℕ → ℕ → ℝ} (h : ∀ p< n, ∀ q< n, M p q=ip (u p) (v q)) (a b : ℕ → ℝ) : ∑ p ∈ range n, ∑ q ∈ range n, a p*M p q*b q=ip (lc n a u) (lc n b v) := by
  rw [lc,lc,ipss]; sr p k; sr q l; rw [h p k q l,ip_smul,smul_ip]; /-> p : ℕ;  k : p < n;  q : ℕ;  l : q < n  ⊢ a p * ip (u p) (v q) * b q = b q * (a p * ip (u p) (v q)) -/ ring
def mv (X : ℕ → ℕ → ℝ) (l : ℕ → ℝ) (r : ℕ) := dt 748 (X r) l
lemma qX {Y l u w} (h : ∀ r<748, mv Y l r=ip (u r) w) (X : ℕ → ℕ → ℝ) : qf 748 (fun p q => Σ r 748, X r p*Y r q) l=ip (lc 748 (mv X l) u) w := by
  rw [qf_sum,ipc,← ipl fun r k => (h r k).trans (ipc ..)]; sr r k; /-> r : ℕ;  k : r < 748  ⊢ qf 748 (fun p q => X r p * Y r q) l = mv X l r * mv Y l r -/ exact qf_one ..
lemma mvm {u w} {M : ℕ → ℝ} (h : ∀ p<748, M p=ip w (u p)) (X : ℕ → ℕ → ℝ) (l) : dt 748 (fun q => Σ r 748, M r*X r q) l=ip w (lc 748 (mv X l) u) := by
  rw [← ipl h]; simp only [mv,dt,sum_mul]; rw [sum_comm]; scs; /-> x✝³ : ℕ;  x✝² : x✝³ ∈ range 748;  x✝¹ : ℕ;  x✝ : x✝¹ ∈ range 748  ⊢ M x✝³ * X x✝³ x✝¹ * l x✝¹ = X x✝³ x✝¹ * l x✝¹ * M x✝³ -/ ring
def el (u : H1) (p : ℕ) := ip (γ p) u
lemma dte (n c u) : dt n c (el u)=ip (lc n c γ) u := by simp only [dt,lc,sum_ip,smul_ip,el]
lemma qT (T u) : qf 748 T (el u)=ip (lc 748 (mv T (el u)) γ) u := by rw [← dte]; simp only [qf,mv,dt,sum_mul]; scs; /-> x✝³ : ℕ;  x✝² : x✝³ ∈ range 748;  x✝¹ : ℕ;  x✝ : x✝¹ ∈ range 748  ⊢ el u x✝³ * T x✝³ x✝¹ * el u x✝¹ = T x✝³ x✝¹ * el u x✝¹ * el u x✝³ -/ ring
lemma HI.ip {f v} {a b : H1} (h : HI f v) (e : ∀ y, f y=a y*b y) : v=ip a b := (h.cg e rfl).2.symm.trans (hip a b).2
lemma mls (v a b : H1) : ip (ml v a) b=ip a (ml v b) := (hip _ _).ip fun y => by simp only [ml_ap]; /-> ⊢ HS.f v y * HS.f a y * HS.f b y = HS.f a y * (HS.f v y * HS.f b y) -/ ring
def Hg (p : ℕ) : H1 := tk•(bG p).T+ml Vw (γ p)
def vS (s : ℕ) : H1 := Σ a 4, (bV s a).h
def vg (s p : ℕ) := ml (vS s) (γ p)
def zb (t q : ℕ) : H1 := if q<106 then (1/2:ℝ)•Σ i 6, (PP t i q•(Σ s 52, lc 106 (us t i s) (vg s))-Σ s 52, us t i s q•lc 106 (PP t i) (vg s)) else 0
lemma zbi {w} {f : ℕ → ℕ → ℝ} (h : ∀ s<52, ∀ p<106, f s p=ip w (vg s p)) (t q) : (if q<106 then 1/2*Σ i 6, (PP t i q*(Σ s 52, Σ p 106, us t i s p*f s p)-Σ s 52, us t i s q*Σ p 106, PP t i p*f s p) else 0)=ip w (zb t q) := by
  unfold zb; split_ifs; swap; /-> h✝ : ¬q < 106  ⊢ 0 = ip w 0 -/ simp
  --> h✝ : q < 106
  --> ⊢ … = ip w ((1 / 2) • ∑ i ∈ range 6, (PP t i q • ∑ s ∈ range 52, lc 106 (us t i s) (vg s) - ∑ s ∈ range 52, us t i s q • lc 106 (PP t i) (vg s)))
  simp only [ip_smul,ip_sum,ip_sub]; refine congrArg _ ?_; sr i k
  --> i : ℕ;  k : i < 6
  --> ⊢ … - … = PP t i q * ∑ i_1 ∈ range 52, ip w (lc 106 (us t i i_1) (vg i_1)) - ∑ x ∈ range 52, us t i x q * ip w (lc 106 (PP t i) (vg x))
  refine congrArg₂ _ (congrArg _ ?_) ?_ <;> sr s k <;> rw [ipl (h s k)]
def oP (t i : ℕ) := lc 106 (PP t i) γ
def oR (t i l : ℕ) := lc 106 (RR t i l) γ
def oU (t i l : ℕ) := lc 106 (uu t i l) γ
def oS (t i l : ℕ) := lc 106 (us t i l) γ
def oC (A : ℕ) (c : ℕ → ℝ) := lc 43 c fun p => γ (cx A p)
def oO (t k : ℕ) := lc 748 (oo t k) γ
def FS (t : ℕ) (d : H1 → H1 → ℝ) := Σ i 6, Σ s 52, (d (ml (vS s) (oS t i s)) (oP t i)-d (ml (vS s) (oP t i)) (oS t i s))
def FA (A : ℕ) := FC (ka A) (cm A) (cl A) (oC A (cp A)) (oC A (cf A)) fun k => oC A (cu A k)
def OB (t : ℕ) (d : H1 → H1 → ℝ) := FS t d-1/2*FB (la (t/2)) (oP t) (oR t) (oU t) d+(Σ A 2, FA A d)+Σ k 60, d (oO t k) (oO t k)
lemma qemb {n} {c : ℕ → ℕ} (h : ∀ a< n, c a<748) (M : ℕ → ℕ → ℝ) (l) : qf 748 (fun p q => ∑ a ∈ range n, if c a=p then ∑ b ∈ range n, if c b=q then M a b else 0 else 0) l=qf n M fun a => l (c a) := by
  rw [qf_sum]; sr a k; rw [qf,sum_eq_single_of_mem (c a) (mem_range.2 (h a k)) fun p _ n => by simp [n.symm]]
  --> a : ℕ;  k : a < n
  --> ⊢ ∑ j ∈ range 748, (l (c a) * if c a = c a then ∑ b ∈ range n, if c b = j then M a b else 0 else 0) * l j = ∑ j ∈ range n, (fun a => l (c a)) a * M a j * (fun a => l (c a)) j
  simp only [if_true,mul_sum,sum_mul]; rw [sum_comm]; sr b k; /-> b : ℕ;  k : b < n  ⊢ ∑ x ∈ range 748, (l (c a) * if c b = x then M a b else 0) * l x = l (c a) * M a b * l (c b) -/ simp [h b k]
variable (F : Facts)
include F
lemma Gp {p} (h : p<748) : 0<(bG p).s := F.gs_ p h
lemma Wp {p} (h : p<81) : 0<(bW p).s := (F.ix_ p (by omega)).1
lemma Vp (s) {p} (h : p<4) : 0<(bV s p).s := (F.w_ p h).1
lemma Vwb (y) : Vw y=Σ j 81, (bW j).f y := Vwa F y
lemma vSa (s y) : vS s y=Σ a 4, (bV s a).f y := by rw [vS,sum_ap]; sr a h; /-> a : ℕ;  h : a < 4  ⊢ HS.f (bV s a).h y = (bV s a).f y -/ exact Gha (Vp F s h) y
lemma SSe (p) (h : p<748) (q) (k : q<748) : SS p q=ip (γ p) (γ q) := (ovh (Gp F h) (Gp F k)).ip fun y => by rw [γa F h,γa F k]
lemma SS6 (a b : ℕ → ℝ) : (Σ p 106, Σ q 106, a p*SS p q*b q)=ip (lc 106 a γ) (lc 106 b γ) := ipL (fun p h q k => SSe F p (by omega) q (by omega)) a b
lemma SSc {A} (hA : A<2) (a : ℕ → ℝ) : (Σ p 43, Σ q 43, a p*SS (cx A p) (cx A q)*a q)=ip (oC A a) (oC A a) := ipL (n:=43) (M:=fun p q => SS (cx A p) (cx A q)) (u:=fun p => γ (cx A p)) (v:=fun p => γ (cx A p)) (fun p h q k => SSe F _ (F.cx_ A hA p h) _ (F.cx_ A hA q k)) a a
lemma Wga {p} (h : p<748) (y) : ml Vw (γ p) y=Σ j 81, (mu (bW j) (bG p)).f y := by
  rw [ml_ap,Vwb F,γa F h,sum_mul]; sr j k; /-> j : ℕ;  k : j < 81  ⊢ (bW j).f y * (bG p).f y = (mu (bW j) (bG p)).f y -/ rw [muf (Wp F k) (Gp F h)]
lemma HHe (p) (h : p<748) (q) (k : q<748) : HH p q=ip (γ p) (Hg q) := by
  rw [Hg,ip_add,ip_smul,HH]; refine congrArg₂ _ (congrArg _ ?_) ?_
  --> ⊢ Numerics.t1 (gc p 0) (gc p 1) (gc p 2) (gs p) (gm p) (gc q 0) (gc q 1) (gc q 2) (gs q) (gm q) = ip (γ p) (bG q).T
  · exact (t1h (Gp F h) (Gp F k)).ip fun y => by rw [γa F h,GTa (Gp F k)]
  --> ⊢ ∑ j ∈ range 81, Numerics.ov (gc p 0) (gc p 1) (gc p 2) (gs p) (gm p) (WGx j q) (WGy j q) (WGz j q) (WGs j q) (WGm j q) = ip (γ p) ((ml Vw) (γ q))
  · exact (HI.sr fun j l => ovh (Gp F h) (mup (Wp F l) (Gp F k))).ip fun y => by rw [γa F h,Wga F k,mul_sum]
lemma H2e (p) (h : p<748) (q) (k : q<748) : H2 p q=ip (Hg p) (Hg q) := by
  have A {p q} (h : p<748) (k : q<748) : TV p q=ip (ml Vw (γ p)) (bG q).T := (HI.sr fun j l => t1h (mup (Wp F l) (Gp F h)) (Gp F k)).ip fun y => by rw [GTa (Gp F k),Wga F h,sum_mul]
  have B {p q} (h : p<748) (k : q<748) (l : q≤ p) : V2 p q=ip (ml Vw (γ p)) (ml Vw (γ q)) := by
    have I {i j} (a : i<81) (b : j<81) := (ovh (mup (Gp F h) (Gp F k)) (mup (Wp F a) (Wp F b))).cg (fun y => congrArg₂ _ (muf (Gp F h) (Gp F k) y) (muf (Wp F a) (Wp F b) y)) rfl
    --> I : ∀ {i j : ℕ}, i < 81 → j < 81 → HI (fun y => (bG p).f y * (bG q).f y * ((bW i).f y * (bW j).f y)) (ov (mu (bG p) (bG q)) (mu (bW i) (bW j)))
    rw [V2,if_pos l]
    --> ⊢ v2 (GGx p q) (GGy p q) (GGz p q) (GGs p q) (GGm p q) = ip ((ml Vw) (γ p)) ((ml Vw) (γ q))
    refine (HI.sr fun i a => (I a a).add ((HI.sr (n:=i) fun j b => I a (b.trans a)).mul 2)).ip fun y => ?_
    --> y : Space
    --> ⊢ ∑ i ∈ range 81, ((bG p).f y * (bG q).f y * ((bW i).f y * (bW i).f y) + 2 * ∑ i_1 ∈ range i, (bG p).f y * (bG q).f y * ((bW i).f y * (bW i_1).f y)) = ((ml Vw) (γ p)).f y * ((ml Vw) (γ q)).f y
    simp only [ml_ap,Vwb F,γa F h,γa F k,← mul_sum]
    --> ⊢ ∑ x ∈ range 81, ((bG p).f y * (bG q).f y * ((bW x).f y * (bW x).f y) + 2 * ((bG p).f y * (bG q).f y * ((bW x).f y * ∑ i ∈ range x, (bW i).f y))) = (∑ i ∈ range 81, (bW i).f y) * (bG p).f y * ((∑ i ∈ range 81, (bW i).f y) * (bG q).f y)
    generalize 81=n; induction n with
    --> ⊢ ∑ x ∈ range 0, … = (∑ i ∈ range 0, (bW i).f y) * (bG p).f y * ((∑ i ∈ range 0, (bW i).f y) * (bG q).f y)
    | zero => simp
    --> n : ℕ
    --> ih : ∑ x ∈ range n, ((bG p).f y * (bG q).f y * ((bW x).f y * (bW x).f y) + 2 * ((bG p).f y * (bG q).f y * ((bW x).f y * ∑ i ∈ range x, (bW i).f y))) = (∑ i ∈ range n, (bW i).f y) * (bG p).f y * ((∑ i ∈ range n, (bW i).f y) * (bG q).f y)
    --> ⊢ ∑ x ∈ range (n + 1), … = (∑ i ∈ range (n + 1), (bW i).f y) * (bG p).f y * ((∑ i ∈ range (n + 1), (bW i).f y) * (bG q).f y)
    | succ n ih => simp only [sum_range_succ,ih]; /-> ⊢ (∑ i ∈ range n, (bW i).f y) * (bG p).f y * ((∑ i ∈ range n, (bW i).f y) * (bG q).f y) + ((bG p).f y * (bG q).f y * ((bW n).f y * (bW n).f y) + 2 * ((bG p).f y * (bG q).f y * ((bW n).f y * ∑ i ∈ range n, (bW i).f y))) = (∑ i ∈ range n, (bW i).f y + (bW n).f y) * (bG p).f y * ((∑ i ∈ range n, (bW i).f y + (bW n).f y) * (bG q).f y) -/ ring
  have C : V2 (max p q) (min p q)=ip (ml Vw (γ p)) (ml Vw (γ q)) := by
    rcases le_total p q with l|l
    --> l : p ≤ q
    · rw [max_eq_right l,min_eq_left l,B k h l,ipc]
    --> l : q ≤ p
    · rw [max_eq_left l,min_eq_right l,B h k l]
  have D : t2 (bG p) (bG q)=ip (bG p).T (bG q).T := (t2h (Gp F h) (Gp F k)).ip fun y => by rw [GTa (Gp F h),GTa (Gp F k)]
  change tk*tk*t2 (bG p) (bG q)+_+_=_
  --> ⊢ tk * tk * t2 (bG p) (bG q) + tk * (TV p q + TV q p) + V2 (max p q) (min p q) = ip (Hg p) (Hg q)
  rw [C,D,A h k,A k h,ipc (ml Vw (γ q))]; simp only [Hg,ip_add,add_ip,ip_smul,smul_ip]; /-> ⊢ tk * tk * ip (bG p).T (bG q).T + tk * (ip ((ml Vw) (γ p)) (bG q).T + ip (bG p).T ((ml Vw) (γ q))) + ip ((ml Vw) (γ p)) ((ml Vw) (γ q)) = tk * (tk * ip (bG p).T (bG q).T + ip ((ml Vw) (γ p)) (bG q).T) + (tk * ip (bG p).T ((ml Vw) (γ q)) + ip ((ml Vw) (γ p)) ((ml Vw) (γ q))) -/ ring
lemma baz {δ : ℝ} (h : 0<δ) {u z C} {T U : ℕ → ℕ → ℝ} (c : ∀ r<748, mv C (el u) r=ip (γ r) z) (e : ∀ p q, U p q=(Σ r 748, SS p r*T r q)-2*C p q) : 2*qf 748 T (el u)-1/δ*qf 748 (fun p q => Σ r 748, T r p*U r q) (el u)-1/δ*ip z z≤δ*ip u u+2*ip u z := by
  rw [qT,qX (u:=γ) (w:=lc 748 (mv T (el u)) γ-(2:ℝ)•z) fun r k => by
    --> r : ℕ;  k : r < 748  ⊢ mv U (el u) r = ip (γ r) (lc 748 (mv T (el u)) γ - 2 • z)
    rw [ip_sub,ip_smul,← c r k,← mvm (SSe F r k)]; /-> ⊢ mv U (el u) r = dt 748 (fun q => ∑ r_1 ∈ range 748, SS r r_1 * T r_1 q) (el u) - 2 * mv C (el u) r -/ simp only [mv,dt,e,sub_mul,sum_sub_distrib,mul_sum,mul_assoc]]
  --> ⊢ 2 * ip (lc 748 (mv T (el u)) γ) u - 1 / δ * ip (lc 748 (mv T (el u)) γ) (lc 748 (mv T (el u)) γ - 2 • z) - 1 / δ * ip z z ≤ δ * ip u u + 2 * ip u z
  generalize lc _ _ _=τ
  --> τ : H1  ⊢ 2 * ip τ u - 1 / δ * ip τ (τ - 2 • z) - 1 / δ * ip z z ≤ δ * ip u u + 2 * ip u z
  have := mul_nonneg (one_div_pos.2 h).le (ip0 (δ•u+z-τ))
  --> this : 0 ≤ 1 / δ * ip (δ • u + z - τ) (δ • u + z - τ)
  refine sub_nonneg.1 (this.trans_eq ?_)
  --> ⊢ 1 / δ * ip (δ • u + z - τ) (δ • u + z - τ) = δ * ip u u + 2 * ip u z - (… - 1 / δ * ip z z)
  simp only [ip_add,add_ip,ip_smul,smul_ip,ip_sub,sub_ip,ipc z u,ipc τ u,ipc τ z]; field_simp; /-> ⊢ δ * (δ * ip u u + ip u z - ip u τ) + (δ * ip u z + ip z z - ip z τ) - (δ * ip u τ + ip z τ - ip τ τ) = δ * (δ * ip u u + ip u z * 2) - (δ * ip u τ * 2 - (ip τ τ - ip z τ * 2) - ip z z) -/ ring
lemma stA {u : H1} {g} (d : DR u g) : qf 748 La (el u)≤ tk/2*∑ k, ip (g k) (g k)+ip u (ml Vw u)+(cc+de)*ip u u := by
  let c := mv XX (el u)
  have hx (r) (k : r<748) : mv HX (el u) r=ip (γ r) (lc 748 c Hg) := mvm (HHe F r k) XX _
  have h2 (r) (k : r<748) : mv H2X (el u) r=ip (Hg r) (lc 748 c Hg) := mvm (H2e F r k) XX _
  have sx (r) (k : r<748) : mv SX (el u) r=ip (γ r) (lc 748 c γ) := mvm (SSe F r k) XX _
  have B := baz F F.de_ (T:=Ta) (U:=Ua) hx fun _ _ => rfl
  --> B : 2 * qf 748 Ta (el u) - 1 / de * qf 748 (fun p q => ∑ r ∈ range 748, Ta r p * Ua r q) (el u) - 1 / de * ip (lc 748 c Hg) (lc 748 c Hg) ≤ de * ip u u + 2 * ip u (lc 748 c Hg)
  have D := DR.sum (u:=γ) 748 c fun p h => Gdr (Gp F h)
  --> D : DR (∑ p ∈ range 748, c p • γ p).f fun k => ∑ p ∈ range 748, c p • (bG p).d k
  have I {v : H1} {g} (d : DR v g) : tk/2*∑ k, ip (g k) (lc 748 c fun p => (bG p).d k)+ip v (ml Vw (lc 748 c γ))=ip v (lc 748 c Hg) := by
    simp only [lc,map_sum,map_smul,ip_sum,ip_smul]; rw [sum_comm,mul_sum,← sum_add_distrib]; sr p h
    --> p : ℕ;  h : p < 748
    --> ⊢ tk / 2 * ∑ x, c p * ip (g x) ((bG p).d x) + c p * ip v ((ml Vw) (γ p)) = c p * ip v (Hg p)
    rw [← mul_sum,Gib (Gp F h) d,Hg,ip_add,ip_smul]; /-> ⊢ tk / 2 * (c p * (2 * ip v (bG p).T)) + c p * ip v ((ml Vw) (γ p)) = c p * (tk * ip v (bG p).T + ip v ((ml Vw) (γ p))) -/ ring
  let G k := lc 748 c fun p => (bG p).d k
  change DR (lc 748 c γ) G at D
  have P := posf F (u:=u-lc 748 c γ) (g:=fun k => g k-G k) fun k y => by simp only [sub_ap]; /-> k : Fin 3;  y : Space  ⊢ HasDerivAt (fun t => HS.f u (y + t • ek k) - HS.f (lc 748 c γ) (y + t • ek k)) (HS.f (g k) y - HS.f (G k) y) 0 -/ exact (d k y).fun_sub (D k y)
  --> P : 0 ≤ tk / 2 * ∑ k, ip (g k - G k) (g k - G k) + ip (u - lc 748 c γ) ((ml Vw) (u - lc 748 c γ)) + cc * ip (u - lc 748 c γ) (u - lc 748 c γ) + ∑ j ∈ range 276, fw j * ip (γ (ix j)) (u - lc 748 c γ) ^ 2
  have E : qf 748 (fun p q => Σ j 276, fw j*(EE j p*EE j q)) (el u)=Σ j 276, fw j*ip (γ (ix j)) (u-lc 748 c γ)^2 := by
    rw [qf_sum]; sr j h; rw [qf_mul,qf_one,← sq]
    --> j : ℕ;  h : j < 276  ⊢ fw j * dt 748 (EE j) (el u) ^ 2 = fw j * ip (γ (ix j)) (u - lc 748 c γ) ^ 2
    obtain ⟨-,-,a,b|b⟩ := F.ix_ j h
    --> a : pa j ≥ 0;  b : ix j < 748
    · rw [ip_sub,← sx _ b]; /-> ⊢ fw j * dt 748 (EE j) (el u) ^ 2 = fw j * (ip (γ (ix j)) u - mv SX (el u) (ix j)) ^ 2 -/ simp [mv,dt,EE,b,sub_mul,SX,el]
    --> a : pa j ≥ 0;  b : pa j ≤ 0
    · simp [fw,le_antisymm b a]
  have Y (p q) : (Σ r 748, XX r p*Ya r q)=1/de*(Σ r 748, XX r p*H2X r q)+(Σ r 748, XX r p*HX r q)+cc*Σ r 748, XX r p*SX r q := by
    simp only [mul_sum,← sum_add_distrib,Ya]; scs; /-> x✝ : x✝¹ ∈ range 748  ⊢ XX x✝¹ p * (H2X x✝¹ q / de + HX x✝¹ q + cc * SX x✝¹ q) = 1 / de * (XX x✝¹ p * H2X x✝¹ q) + XX x✝¹ p * HX x✝¹ q + cc * (XX x✝¹ p * SX x✝¹ q) -/ ring
  unfold La; simp only [Y,qf_sub,qf_add,qf_mul]
  --> ⊢ 2 * qf 748 Ta (el u) - 1 / de * qf 748 (fun i j => ∑ r ∈ range 748, Ta r i * Ua r j) (el u) + 2 * cc * qf 748 XX (el u) - (1 / de * qf 748 (fun i j => ∑ r ∈ range 748, XX r i * H2X r j) (el u) + qf 748 (fun i j => ∑ r ∈ range 748, XX r i * HX r j) (el u) + cc * qf 748 (fun i j => ∑ r ∈ range 748, XX r i * SX r j) (el u)) - qf 748 (fun i j => ∑ j_1 ∈ range 276, fw j_1 * (EE j_1 i * EE j_1 j)) (el u) ≤ …
  rw [qX hx,qX h2,qX sx,qT XX]; rw [← E] at P
  --> P : 0 ≤ … + qf 748 (fun p q => ∑ j ∈ range 276, fw j * (EE j p * EE j q)) (el u)
  --> ⊢ … + 2 * cc * ip (lc 748 (mv XX (el u)) γ) u - (1 / de * ip (lc 748 (mv XX (el u)) Hg) (lc 748 c Hg) + ip (lc 748 (mv XX (el u)) γ) (lc 748 c Hg) + cc * ip (lc 748 (mv XX (el u)) γ) (lc 748 c γ)) - … ≤ …
  have a := I d; have b := I D
  --> a : tk / 2 * ∑ k, ip (g k) (lc 748 c fun p => (bG p).d k) + ip u ((ml Vw) (lc 748 c γ)) = ip u (lc 748 c Hg)
  --> b : tk / 2 * ∑ k, ip (G k) (lc 748 c fun p => (bG p).d k) + ip (lc 748 c γ) ((ml Vw) (lc 748 c γ)) = ip (lc 748 c γ) (lc 748 c Hg)
  simp only [map_sub,ip_sub,sub_ip,sum_sub_distrib,ipc (G _) (g _)] at P
  --> P : 0 ≤ tk / 2 * (∑ x, ip (g x) (g x) - ∑ x, ip (g x) (G x) - (∑ x, ip (g x) (G x) - ∑ x, ip (G x) (G x))) + (ip u ((ml Vw) u) - ip (lc 748 c γ) ((ml Vw) u) - (ip u ((ml Vw) (lc 748 c γ)) - ip (lc 748 c γ) ((ml Vw) (lc 748 c γ)))) + cc * (ip u u - ip (lc 748 c γ) u - (ip u (lc 748 c γ) - ip (lc 748 c γ) (lc 748 c γ))) + …
  rw [← mls Vw (lc 748 c γ) u,ipc (ml _ _)] at P
  --> P : 0 ≤ … + (ip u ((ml Vw) u) - ip u ((ml Vw) (lc 748 c γ)) - …) + … + …
  rw [ipc u (lc 748 c γ)] at P
  --> P : 0 ≤ … + cc * (ip u u - ip (lc 748 c γ) u - (ip (lc 748 c γ) u - ip (lc 748 c γ) (lc 748 c γ))) + …
  linarith
lemma uie {p q} (h : p<106) (k : q<106) : mu (bG (pu (ui p q))) (bG (qu (ui p q)))=mu (bG p) (bG q) := by
  rw [(F.ui_ p h q k).1,(F.ui_ p h q k).2]; rcases le_total p q with l|l
  --> l : p ≤ q  ⊢ mu (bG (max p q)) (bG (min p q)) = mu (bG p) (bG q)
  · rw [max_eq_right l,min_eq_left l,muc]
  --> l : q ≤ p  ⊢ mu (bG (max p q)) (bG (min p q)) = mu (bG p) (bG q)
  · rw [max_eq_left l,min_eq_right l]
lemma Gve (s p) (h : p<106) (r q) (k : q<106) : Gv s p r q=ip (vg s p) (vg r q) := by
  have h' : p<748 := by omega
  have k' : q<748 := by omega
  rw [Gv,Gt,if_pos min_le_max]
  --> ⊢ ∑ a ∈ range 4, ∑ b ∈ range 4, Numerics.ov (GGx (pu (ui p q)) (qu (ui p q))) (GGy (pu (ui p q)) (qu (ui p q))) (GGz (pu (ui p q)) (qu (ui p q))) (GGs (pu (ui p q)) (qu (ui p q))) (GGm (pu (ui p q)) (qu (ui p q))) (VVx (max s r) a (min s r) b) (VVy (max s r) a (min s r) b) (VVz (max s r) a (min s r) b) (VVs (max s r) a (min s r) b) (VVm (max s r) a (min s r) b) = ip (vg s p) (vg r q)
  change (Σ a 4, Σ b 4, ov (mu (bG (pu (ui p q))) (bG (qu (ui p q)))) (mu (bV (max s r) a) (bV (min s r) b)))=_
  --> ⊢ ∑ a ∈ range 4, ∑ b ∈ range 4, ov (mu (bG (pu (ui p q))) (bG (qu (ui p q)))) (mu (bV (max s r) a) (bV (min s r) b)) = ip (vg s p) (vg r q)
  rw [uie F h k]
  --> ⊢ ∑ a ∈ range 4, ∑ b ∈ range 4, ov (mu (bG p) (bG q)) … = ip (vg s p) (vg r q)
  refine (HI.sr fun a x => HI.sr fun b z => (ovh (mup (Gp F h') (Gp F k')) (mup (Vp F _ x) (Vp F _ z))).cg (fun y => congrArg₂ _ (muf (Gp F h') (Gp F k') y) (muf (Vp F _ x) (Vp F _ z) y)) rfl).ip fun y => ?_
  --> y : Space
  --> ⊢ ∑ i ∈ range 4, ∑ i_1 ∈ range 4, (bG p).f y * (bG q).f y * ((bV (max s r) i).f y * (bV (min s r) i_1).f y) = (vg s p).f y * (vg r q).f y
  simp only [← mul_sum,← sum_mul,← vSa F,vg,ml_ap,γa F h',γa F k']
  --> ⊢ (bG p).f y * (bG q).f y * (HS.f (vS (max s r)) y * HS.f (vS (min s r)) y) = HS.f (vS s) y * (bG p).f y * (HS.f (vS r) y * (bG q).f y)
  rcases le_total s r with l|l <;> simp only [max_eq_right,max_eq_left,min_eq_left,min_eq_right,l] <;> ring
lemma stB {t} (ht : t<4) (u) : qf 748 (Lb t) (el u)≤ et t*ip u u+FS t fun a b => ip a u*ip b u := by
  have C (x) (h : x<748) (q) : Cz t x q=ip (γ x) (zb t q) := zbi (f:=Cv x) (fun s _ p k => by
    --> x : ℕ;  h : x < 748;  q s : ℕ;  x✝ : s < 52;  p : ℕ;  k : p < 106  ⊢ Cv x s p = ip (γ x) (vg s p)
    have k : p<748 := by omega
    refine (HI.sr fun a l => ovh (mup (Gp F h) (Gp F k)) (Vp F s l)).ip fun y => ?_
    --> y : Space  ⊢ ∑ i ∈ range 4, (mu (bG x) (bG p)).f y * (bV s i).f y = HS.f (γ x) y * (vg s p).f y
    rw [← mul_sum,vg,ml_ap,vSa F,γa F h,γa F k,muf (Gp F h) (Gp F k)]; ring) t q
  have D (r x) (h : x<106) (q) : Dz t r x q=ip (vg r x) (zb t q) ∨ ¬q<106 := by
    by_cases k : q<106
    --> k : q < 106
    · left; rw [← zbi (fun s _ => Gve F r x h s),if_pos k]; /-> ⊢ Dz t r x q = 1 / 2 * ∑ i ∈ range 6, (PP t i q * ∑ s ∈ range 52, ∑ p ∈ range 106, us t i s p * Gv r x s p - ∑ s ∈ range 52, us t i s q * ∑ p ∈ range 106, PP t i p * Gv r x s p) -/ rfl
    --> k : ¬q < 106
    · exact .inr k
  have E (x q) : Ez t x q=ip (zb t x) (zb t q) := by
    by_cases k : x<106
    --> k : x < 106
    · rw [← zbi fun s _ p h => ((D s p h x).resolve_right (not_not.2 k)).trans (ipc ..)]; /-> ⊢ Ez t x q = if q < 106 then 1 / 2 * ∑ i ∈ range 6, (PP t i q * ∑ s ∈ range 52, ∑ p ∈ range 106, us t i s p * Dz t s p x - ∑ s ∈ range 52, us t i s q * ∑ p ∈ range 106, PP t i p * Dz t s p x) else 0 -/ simp only [Ez,k,true_and,E1,E2]
    --> k : ¬x < 106
    · rw [zb,if_neg k]; /-> ⊢ Ez t x q = ip 0 (zb t q) -/ simp [Ez,k]
  have B := baz F (F.et_ t ht) (u:=u) (z:=lc 748 (el u) (zb t)) (C:=Cz t) (T:=Tb t) (U:=Ub t) (fun r k => by rw [← ipl (n:=748) (u:=zb t) (M:=Cz t r) fun q _ => C r k q,mv]; sr q h; ring) fun _ _ => rfl
  --> B : 2 * qf 748 (Tb t) (el u) - 1 / et t * qf 748 (fun p q => ∑ r ∈ range 748, Tb t r p * Ub t r q) (el u) - 1 / et t * ip (lc 748 (el u) (zb t)) (lc 748 (el u) (zb t)) ≤ et t * ip u u + 2 * ip u (lc 748 (el u) (zb t))
  unfold Lb; simp only [qf_sub,qf_mul]; rw [← ipL fun p _ q _ => E p q] at B
  --> B : … - 1 / et t * ∑ p ∈ range 748, ∑ q ∈ range 748, el u p * Ez t p q * el u q ≤ …
  --> ⊢ 2 * qf 748 (Tb t) (el u) - 1 / et t * qf 748 (fun i j => ∑ r ∈ range 748, Tb t r i * Ub t r j) (el u) - 1 / et t * qf 748 (Ez t) (el u) ≤ …
  refine le_trans B (le_of_eq (congrArg _ ?_))
  --> ⊢ 2 * ip u (lc 748 (el u) (zb t)) = FS t fun a b => ip a u * ip b u
  have V (s c) : lc 106 c (vg s)=ml (vS s) (lc 106 c γ) := by simp only [lc,vg,map_sum,map_smul]
  rw [lc]; simp only [zb,smul_ite,smul_zero]
  --> ⊢ 2 * ip u (∑ p ∈ range 748, if p < 106 then el u p • (1 / 2) • ∑ i ∈ range 6, (PP t i p • ∑ s ∈ range 52, lc 106 (us t i s) (vg s) - ∑ s ∈ range 52, us t i s p • lc 106 (PP t i) (vg s)) else 0) = FS t fun a b => ip a u * ip b u
  rw [← sum_filter,show (range 748).filter (·<106)=range 106 by ext; simp; /-> ⊢ a✝ < 106 → a✝ < 748 -/ omega]
  --> ⊢ 2 * ip u (∑ a ∈ range 106, el u a • (1 / 2) • ∑ i ∈ range 6, (PP t i a • … - ∑ s ∈ range 52, us t i s a • lc 106 (PP t i) (vg s))) = FS t fun a b => ip a u * ip b u
  simp only [FS,oS,oP,← V,← dte,dt,ip_sum,ip_smul,ip_sub,mul_sum,← sum_sub_distrib]
  --> ⊢ ∑ x ∈ range 106, ∑ x_1 ∈ range 6, ∑ i ∈ range 52, 2 * (el u x * (1 / 2 * (PP t x_1 x * ip u (lc 106 (us t x_1 i) (vg i)) - us t x_1 i x * ip u (lc 106 (PP t x_1) (vg i))))) = ∑ x ∈ range 6, ∑ x_1 ∈ range 52, ∑ x_2 ∈ range 106, (ip (lc 106 (us t x x_1) (vg x_1)) u * (PP t x x_2 * el u x_2) - ip (lc 106 (PP t x) (vg x_1)) u * (us t x x_1 x_2 * el u x_2))
  rw [sum_comm]; sr i h; rw [sum_comm]; sr s h; sr p h; simp only [ipc u]; /-> i : ℕ;  h✝¹ : i < 6;  s : ℕ;  h✝ : s < 52;  p : ℕ;  h : p < 106  ⊢ 2 * (el u p * (1 / 2 * (PP t i p * ip (lc 106 (us t i s) (vg s)) u - us t i s p * ip (lc 106 (PP t i) (vg s)) u))) = ip (lc 106 (us t i s) (vg s)) u * (PP t i p * el u p) - ip (lc 106 (PP t i) (vg s)) u * (us t i s p * el u p) -/ ring
lemma MBe (t u) : qf 106 (MB t) (el u)=FB (la (t/2)) (oP t) (oR t) (oU t) fun a b => ip a u*ip b u := by
  unfold MB; simp only [qf_add,qf_sub,qf_sum,qf_mul]; simp only [qf_one,dte,Pn,Un,SS6 F]; rfl
lemma MCe {A} (h : A<2) (u) : qf 43 (MC A) (fun a => el u (cx A a))=FA A fun a b => ip a u*ip b u := by
  have this (c : ℕ → ℝ) : dt 43 c (fun a => el u (cx A a))=ip (oC A c) u := by simp only [dt,oC,lc,sum_ip,smul_ip,el]
  unfold MC; simp only [qf_add,qf_sub,qf_sum,qf_mul]; simp only [qf_one,this,un,SSc F h]; /-> ⊢ (3 / 2 * ka A + 1 / cm A) * (ip (oC A (cp A)) u * ip (oC A (cp A)) u) + 2 * (ip (oC A (cf A)) u * ip (oC A (cp A)) u) - cm A * (ip (oC A (cf A)) u * ip (oC A (cf A)) u) - 1 / 2 * ∑ x ∈ range 28, (cl A x * (ip (oC A (cu A x)) u * ip (oC A (cu A x)) u) + ip (oC A (cu A x)) (oC A (cu A x)) / cl A x * (ip (oC A (cp A)) u * ip (oC A (cp A)) u)) = FA A fun a b => ip a u * ip b u -/ rfl
lemma oneb {t} (ht : t<4) {u : H1} {g} (d : DR u g) (hv : ∀ z, Integrable fun y => 1/‖y-z‖*(u y*u y)) : 0≤1/2*∑ k, ip (g k) (g k)-(∫ y, VN y*(u y*u y))+(∫ y, WR y*(u y*u y))+sh t*ip u u+OB t fun a b => ip a u*ip b u := by
  have L : 0≤ qf 748 (LL t) (el u) := F.LL_ t ht _
  unfold LL at L; simp only [qf_add,qf_sub,qf_mul] at L
  --> L : 0 ≤ qf 748 La (el u) + qf 748 (Lb t) (el u) - 1 / 2 * qf 748 (fun i j => ∑ a ∈ range 106, if a = i then ∑ b ∈ range 106, if b = j then MB t a b else 0 else 0) (el u) + qf 748 (fun i j => ∑ A ∈ range 2, ∑ a ∈ range 43, if cx A a = i then ∑ b ∈ range 43, if cx A b = j then MC A a b else 0 else 0) (el u) + qf 748 (fun i j => ∑ k ∈ range 60, oo t k i * oo t k j) (el u)
  rw [qemb (c:=fun a => a) (n:=106) (by omega),MBe F,qf_sum,qf_sum,sum_congr rfl fun A h => (qemb (F.cx_ A (mem_range.1 h)) _ _).trans (MCe F (mem_range.1 h) u)] at L
  --> L : 0 ≤ ((… - 1 / 2 * FB (la (t / 2)) (oP t) (oR t) (oU t) fun a b => ip a u * ip b u) + ∑ A ∈ range 2, FA A fun a b => ip a u * ip b u) + ∑ k ∈ range 60, qf 748 (fun i j => oo t k i * oo t k j) (el u)
  simp only [qf_one,dte] at L
  --> L : 0 ≤ … + ∑ x ∈ range 60, ip (lc 748 (oo t x) γ) u * ip (lc 748 (oo t x) γ) u
  have a := stA F d; unfold tk at a; unfold OB sh oO
  --> a : qf 748 La (el u) ≤ (1 - 8 * ∑ A ∈ range 5, eps A) / 2 * ∑ k, ip (g k) (g k) + ip u ((ml Vw) u) + (cc + de) * ip u u
  --> ⊢ 0 ≤ … + (cc + de + ∑ A ∈ range 5, cA A + et t) * ip u u + ((((FS t fun a b => ip a u * ip b u) - 1 / 2 * FB (la (t / 2)) (oP t) (oR t) (oU t) fun a b => ip a u * ip b u) + ∑ A ∈ range 2, FA A fun a b => ip a u * ip b u) + ∑ k ∈ range 60, (fun a b => ip a u * ip b u) (lc 748 (oo t k) γ) (lc 748 (oo t k) γ))
  linarith [stB F ht u,hard F d hv rfl rfl]

end
section
open Numerics hiding gk g1 ov cb t1 t2
set_option maxRecDepth 10000
def cH {α : Type} [TopologicalSpace α] [MeasureSpace α] [OpensMeasurableSpace α] [IsFiniteMeasureOnCompacts (volume : Measure α)] (f : α → ℝ) (c : Continuous f) (h : HasCompactSupport f) : HS α := .mk f (cbm c h) (c.integrable_of_hasCompactSupport h)
lemma sing {f : XN → ℝ} (hc : Continuous f) (hk : HasCompactSupport f) (i) (c : XN → Space) (k : Continuous c) (e : ∀ x y, c (Function.update x i y)=c x) : Integrable fun x => 1/‖x i-c x‖*(f x*f x) := by
  obtain ⟨g,gc,gp,gi,gs⟩ : ∃ g : Space → ℝ, Continuous g ∧ (∀ y, g y≠0) ∧ Integrable g ∧ Integrable fun y => 1/‖y‖*g y := by
    refine ⟨fun y => gk 1 (ds y 0),by unfold gk ds; fun_prop,fun y => by unfold gk; positivity,(gkh one_pos _).1,?_⟩
    --> ⊢ Integrable (fun y => 1 / ‖y‖ * (fun y => gk 1 (ds y.ofLp 0)) y) volume
    simpa [GA.f] using (cb1 (A:=⟨0,1,1⟩) one_pos 0 1).1
  have I : Integrable fun x : XN => ∏ j, g (x j) := Integrable.fintype_prod fun _ => gi
  have M : MeasurePreserving (fun z : XN×Space => (z.1,z.2-c z.1)) := (MeasurePreserving.id volume).skew_product (g:=fun x y => y-c x) (by fun_prop) (.of_forall fun x => (measurePreserving_sub_right volume (c x)).map_eq)
  obtain ⟨y,J⟩ := ((((HI.of I).prod (.of gs)).comp M).comp (swp i)).1.prod_left_ae.exists
  --> y : Space
  have n (x : XN) : ∏ j, g (Function.update x i y j)≠0 := prod_ne_zero_iff.2 fun _ _ => gp _
  have B : BM fun x => f x*(f x/((∏ j, g (Function.update x i y j))*g (x i-c x))) := cbm (hc.mul (hc.div (by fun_prop) fun x => mul_ne_zero (n x) (gp _))) hk.mul_right
  refine (B.im J).congr (.of_forall fun x => ?_)
  --> x : XN  ⊢ (long)
  have := n x; have := gp (x i-c x); simp only [e]; /-> this✝ : ∏ j, g (Function.update x i y j) ≠ 0;  this : g (x i - c x) ≠ 0  ⊢ f x * (f x / ((∏ j, g (Function.update x i y j)) * g (x i - c x))) * ((∏ j, g (Function.update x i y j)) * (1 / ‖x i - c x‖ * g (x i - c x))) = 1 / ‖x i - c x‖ * (f x * f x) -/ field_simp
lemma aene {i j : Fin 9} (h : i≠j) : ∀ᵐ x : XN, 0<‖x i-x j‖ := by
  have := Measure.addHaar_submodule (volume : Measure XN) (LinearMap.eqLocus (LinearMap.proj i : XN →ₗ[ℝ] Space) (LinearMap.proj j)) (by
    intro e; obtain ⟨y,k⟩ := exists_ne (0:Space)
    have := Submodule.eq_top_iff'.1 e (Pi.single i y); simp [h,h.symm,k] at this)
  filter_upwards [measure_eq_zero_iff_ae_notMem.1 this] with x k
  exact norm_pos_iff.2 (sub_ne_zero.2 k)
lemma Ladd {i f g a b} (h : LF i f a) (k : LF i g b) : LF i (fun x => f x+g x) (a+b) := (HI.add h k).cg (fun _ => by ring) rfl
lemma Lsub {i f g a b} (h : LF i f a) (k : LF i g b) : LF i (fun x => f x-g x) (a-b) := (HI.sub h k).cg (fun _ => by ring) rfl
lemma Lmul {i f a} (c : ℝ) (h : LF i f a) : LF i (fun x => c*f x) (c*a) := (HI.mul c h).cg (fun _ => by ring) rfl
lemma Lsum {ι : Type} {s : Finset ι} {i} {f : ι → XN → ℝ} {a : ι → ℝ} (h : ∀ k, LF i (f k) (a k)) : LF i (fun x => ∑ k ∈ s, f k x) (∑ k ∈ s, a k) := (HI.sum fun k _ => h k).cg (fun _ => (mul_sum ..).symm) rfl
lemma LOB {i} {f : XN → H1 → H1 → ℝ} {d : H1 → H1 → ℝ} (h : ∀ a b, LF i (fun x => f x a b) (d a b)) (t) : LF i (fun x => OB t (f x)) (OB t d) := by
  unfold OB FS FA FB FC
  repeat' with_reducible first | exact h _ _ | apply Ladd | apply Lsub | apply Lmul | (apply Lsum; intro _)
def bet (ψ : HN) (i j a p b) := ip (ee i p a ψ) (ee j b p ψ)
lemma betc (ψ) {i j} (h : i≠j) (a p b) : bet ψ i j a p b=bet ψ j i b p a := by rw [bet,bet,adj,adj,ecm h]
lemma betl (ψ) {i j} (h : i≠j) (n a b u p) : bet ψ i j (lc n a u) p (lc n b u)=∑ r ∈ range n, ∑ s ∈ range n, a r*b s*bet ψ i j (u r) p (u s) := by
  have L (i j a v) : bet ψ i j (lc n a u) p v=∑ r ∈ range n, a r*bet ψ i j (u r) p v := by simp only [bet,lc,ee_r,sum_ip,smul_ip]
  rw [L]; sr r k; rw [betc ψ h,L,mul_sum]; sr s k; rw [betc ψ h]; /-> r : ℕ;  k✝ : r < n;  s : ℕ;  k : s < n  ⊢ a r * (b s * bet ψ j i (u s) p (u r)) = a r * b s * bet ψ j i (u s) p (u r) -/ ring
def QQ (A B : GA) := A.m*B.m*(q0+Σ a 7, qm a*gk (qs a+A.s+B.s) (ds A.c B.c))
def ph (A : ℕ) := oC A (cp A)
def CP (ψ : HN) (i j A) := ka A*bet ψ i j (ph A) (ph A) (ph A)+2*bet ψ i j (oC A (cf A)) (ph A) (ph A)+2*bet ψ j i (oC A (cf A)) (ph A) (ph A)+(Σ k 28, bet ψ i j (oC A (cu A k)) (ph A) (oC A (cu A k)))+Σ k 28, bet ψ j i (oC A (cu A k)) (ph A) (oC A (cu A k))
def XE (ψ : HN) (v : XN → ℝ) := ∫ x, v x*(ψ x*ψ x)
lemma xe (ψ : HN) {v} (h : BM v) : HI (fun x => v x*(ψ x*ψ x)) (XE ψ v) := .of (h.im (hip ψ ψ).1)
lemma vni {α : Type} [MeasureSpace α] {c : α → Space} {f : α → ℝ} (h : ∀ z, Integrable fun x => 1/‖c x-z‖*f x) : Integrable fun x => VN (c x)*f x :=
  ((HI.sum (s:=range 5) fun A _ => (HI.of (h (nC A))).mul (nz A)).cg (fun x => by rw [VNe,sum_mul]; sr A h; ring) rfl).1
variable (F : Facts)
include F
lemma wkb {α : Type} [MeasurableSpace α] {s} (h : 0≤ s) {a b : α → Space} (m : Measurable a) (n : Measurable b) : BM fun x => wk s (ds (a x) (b x)) :=
  BM.sum fun k l => (BM.const _).mul (gkb (add_pos_of_pos_of_nonneg (F.w_ k (mem_range.1 l)).1 h) (by fun_prop) (by fun_prop))
lemma WRbm : BM WR := BM.sum fun _ _ => BM.sum fun b h => (BM.const _).mul (wkb F (F.w_ b (mem_range.1 h)).2.2 measurable_id measurable_const)
lemma onel {ψ : HN} (c : ContDiff ℝ (⊤:ℕ∞) ψ.f) (h : HasCompactSupport ψ.f) (i) {t} (ht : t<4) : 0≤1/2*(∑ k, ∫ x, fderiv ℝ ψ.f x (EK i k)*fderiv ℝ ψ.f x (EK i k))-XE ψ (fun x => VN (x i))+XE ψ (fun x => WR (x i))+sh t*ip ψ ψ+OB t (dd ψ i) := by
  let g (k) : HN := cH _ (fdc c (EK i k)) (h.fderiv_apply ℝ _)
  have V := HI.of (vni fun z => sing c.continuous h i (fun _ => z) continuous_const fun _ _ => rfl)
  --> V : HI (fun x => VN (x i) * (HS.f ψ x * HS.f ψ x)) (∫ (x : XN), VN (x i) * (HS.f ψ x * HS.f ψ x))
  have L := Ladd (Ladd (Ladd (Lsub (Lmul (1/2) (Lsum (s:=univ) fun k => (hip (g k) (g k)).lf i)) (V.lf i)) ((xe ψ ((WRbm F).comp (measurable_pi_apply i))).lf i)) (Lmul (sh t) ((hip ψ ψ).lf i))) (LOB (f:=fun x a b => slc i ψ x a*slc i ψ x b) (d:=dd ψ i) (fun a b => lfe i a b ψ ψ) t)
  refine le_of_le_of_eq (integral_nonneg fun x => mul_nonneg (mul_self_nonneg _) ?_) L.2
  --> x : XN  ⊢ (long)
  have e := isClosedEmbedding_update x i
  --> e : Topology.IsClosedEmbedding (Function.update x i)  ⊢ (long)
  let u : H1 := cH _ (c.continuous.comp e.continuous) (h.comp_isClosedEmbedding e)
  simp only [Function.update_self]
  refine oneb F ht (u:=u) (g:=fun k => cH _ ((fdc c (EK i k)).comp e.continuous) ((h.fderiv_apply ℝ _).comp_isClosedEmbedding e)) (fun k y => ?_) fun z => ?_
  --> k : Fin 3;  y : Space
  --> ⊢ HasDerivAt (fun t => HS.f u (y + t • ek k)) (((fun k => cH ((fun x => (fderiv ℝ (HS.f ψ) x) (EK i k)) ∘ Function.update x i) ⋯ ⋯) k).f y) 0
  · refine (lined c (Function.update x i y) (EK i k)).congr_of_eventuallyEq (.of_forall fun t => congrArg ψ.f ?_)
    --> ht : t✝ < 4;  t : ℝ  ⊢ Function.update x i (y + t • ek k) = Function.update x i y + t • EK i k
    funext j; /-> j : Fin 9  ⊢ Function.update x i (y + t • ek k) j = (Function.update x i y + t • EK i k) j -/ by_cases q : j=i <;> simp [EK,q]
  --> z : Space  ⊢ Integrable (fun y => 1 / ‖y - z‖ * (HS.f u y * HS.f u y)) volume
  have p (y : Space) : gk 1 (ds y 0)≠0 := by unfold gk; /-> ⊢ rexp (-ds y.ofLp 0 / 1) / √(π * 1) ^ 3 ≠ 0 -/ positivity
  have uc : Continuous u.f := c.continuous.comp e.continuous
  have B : BM fun y => u y*(u y/gk 1 (ds y 0)) := cbm (uc.mul (uc.div (by unfold gk ds; fun_prop) p)) (h.comp_isClosedEmbedding e).mul_right
  refine (B.im (cb1 (A:=⟨0,1,1⟩) one_pos z 1).1).congr (.of_forall fun y => ?_)
  --> y : Space
  --> ⊢ (fun x => HS.f u x * (HS.f u x / gk 1 (ds x.ofLp 0)) * (1 / ‖x - z‖ * { c := 0, s := 1, m := 1 }.f x)) y = … y
  have := p y; simp only [GA.f]; /-> this : gk 1 (ds y.ofLp 0) ≠ 0  ⊢ HS.f u y * (HS.f u y / gk 1 (ds y.ofLp 0)) * (1 / ‖y - z‖ * (1 * gk 1 (ds y.ofLp 0))) = 1 / ‖y - z‖ * (HS.f u y * HS.f u y) -/ field_simp
lemma QQe {p q r s} (a : p<748) (b : q<748) (c : r<748) (d : s<748) : (∫ y, γ p y*γ r y*∫ z : Space, Qf (ds y z)*(γ q z*γ s z))=QQ (mu (bG p) (bG r)) (mu (bG q) (bG s)) := by
  simp only [γa F a,γa F b,γa F c,γa F d,← muf (Gp F a) (Gp F c),← muf (Gp F b) (Gp F d)]
  --> ⊢ ∫ (y : Space), (mu (bG p) (bG r)).f y * ∫ (z : Space), Qf (ds y.ofLp z.ofLp) * (mu (bG q) (bG s)).f z = …
  have h := mup (Gp F a) (Gp F c); have k := mup (Gp F b) (Gp F d)
  --> h : 0 < (mu (bG p) (bG r)).s;  k : 0 < (mu (bG q) (bG s)).s
  generalize mu (bG p) (bG r)=A at *; generalize mu (bG q) (bG s)=B at *
  --> A : GA;  h : 0 < A.s;  B : GA;  k : 0 < B.s
  --> ⊢ ∫ (y : Space), A.f y * ∫ (z : Space), Qf (ds y.ofLp z.ofLp) * B.f z = QQ A B
  have H : HI (fun z : Space×Space => A.f z.1*(Qf (ds z.1 z.2)*B.f z.2)) (QQ A B) := by
    refine (((((gkh h A.c).mul A.m).prod ((gkh k B.c).mul B.m)).mul q0).add (.sr fun a l => (ker2 h k (F.qs_ a l)).mul (qm a))).cg (fun z => ?_) ?_ <;> simp only [QQ,Qf,GA.f,sum_range_succ,sum_range_zero] <;> ring
  rw [← H.2,Measure.volume_eq_prod,integral_prod _ H.1]; /-> ⊢ … = ∫ (x : Space) (y : Space), A.f (x, y).1 * (Qf (ds (x, y).1.ofLp (x, y).2.ofLp) * B.f (x, y).2) -/ simp only [integral_const_mul]
lemma pr0 {ψ : HN} (c : Continuous ψ.f) (k : HasCompactSupport ψ.f) {i j} (h : i≠j) (χ : HN) {v} (H : HI (fun x : XN => Qf (ds (x i) (x j))*(χ x*χ x)) v) : 2*ip ψ χ-v≤XE ψ (fun x => 1/‖x j-x i‖)-wc*ip ψ ψ-XE ψ fun x => wk 0 (ds (x j) (x i)) := by
  have A := ((hip ψ χ).mul 2).sub H
  --> A : HI (fun x => 2 * (HS.f ψ x * HS.f χ x) - Qf (ds (x i).ofLp (x j).ofLp) * (HS.f χ x * HS.f χ x)) (2 * ip ψ χ - v)
  have B := ((HI.of (sing c k j (· i) (continuous_apply i) fun x y => by simp [h])).sub ((hip ψ ψ).mul wc)).sub (xe ψ (wkb F le_rfl (measurable_pi_apply j) (measurable_pi_apply i)))
  --> B : HI (fun x => 1 / ‖x j - x i‖ * (HS.f ψ x * HS.f ψ x) - wc * (HS.f ψ x * HS.f ψ x) - wk 0 (ds (x j).ofLp (x i).ofLp) * (HS.f ψ x * HS.f ψ x)) ((∫ (x : XN), 1 / ‖x j - x i‖ * (HS.f ψ x * HS.f ψ x)) - wc * ip ψ ψ - XE ψ fun x => wk 0 (ds (x j).ofLp (x i).ofLp))
  refine A.2.ge.trans ((integral_mono_ae A.1 B.1 ?_).trans B.2.le)
  --> ⊢ (fun x => 2 * (HS.f ψ x * HS.f χ x) - Qf (ds (x i).ofLp (x j).ofLp) * (HS.f χ x * HS.f χ x)) ≤ᵐ[volume] fun x => 1 / ‖x j - x i‖ * (HS.f ψ x * HS.f ψ x) - wc * (HS.f ψ x * HS.f ψ x) - wk 0 (ds (x j).ofLp (x i).ofLp) * (HS.f ψ x * HS.f ψ x)
  filter_upwards [aene h.symm] with x p
  --> x : XN;  p : 0 < ‖x j - x i‖
  --> ⊢ 2 * (HS.f ψ x * HS.f χ x) - Qf (ds (x i).ofLp (x j).ofLp) * (HS.f χ x * HS.f χ x) ≤ 1 / ‖x j - x i‖ * (HS.f ψ x * HS.f ψ x) - wc * (HS.f ψ x * HS.f ψ x) - wk 0 (ds (x j).ofLp (x i).ofLp) * (HS.f ψ x * HS.f ψ x)
  rw [dsc (x i),dsn]; /-> ⊢ 2 * (HS.f ψ x * HS.f χ x) - Qf (‖x j - x i‖ ^ 2) * (HS.f χ x * HS.f χ x) ≤ … - wk 0 (‖x j - x i‖ ^ 2) * (HS.f ψ x * HS.f ψ x) -/ linarith [QR F p (ψ x) (χ x)]
lemma pr1 {ψ : HN} (c : Continuous ψ.f) (k : HasCompactSupport ψ.f) {i j} (h : i≠j) : (Σ A 2, CP ψ i j A)≤XE ψ (fun x => 1/‖x j-x i‖)-wc*ip ψ ψ-XE ψ fun x => wk 0 (ds (x j) (x i)) := by
  let χ (A) : HN := Σ p 43, Σ q 43, FF A p q•ee i (γ (cx A p)) (ph A) (ee j (γ (cx A q)) (ph A) ψ)
  let C (A) := ee i g0 (ph A) (ee j g0 (ph A) ψ)
  have b : BM fun z : Space×Space => Qf (ds z.1 z.2) := (BM.const _).add (.sum fun a l => (BM.const _).mul (gkb (F.qs_ a (mem_range.1 l)) (by fun_prop) (by fun_prop)))
  have H (A) (hA : A<2) (B) (hB : B<2) : HI (fun x : XN => Qf (ds (x i) (x j))*(χ A x*χ B x)) (Ga A B*ip (C A) (C B)) := by
    refine (HI.sr (n:=43) fun p _ => .sr (n:=43) fun q _ => .sr (n:=43) fun r _ => .sr (n:=43) fun s _ => (pairf h b (γ (cx A p)) (γ (cx A q)) (γ (cx B r)) (γ (cx B s)) (ph A) (ph B) ψ).mul (FF A p q*FF B r s)).cg (fun x => ?_) ?_
    --> x : XN
    --> ⊢ ∑ i_1 ∈ range 43, ∑ i_2 ∈ range 43, ∑ i_3 ∈ range 43, ∑ i_4 ∈ range 43, FF A i_1 i_2 * FF B i_3 i_4 * (Qf (ds (x i, x j).1.ofLp (x i, x j).2.ofLp) * (HS.f ((ee i (γ (cx A i_1)) (ph A)) ((ee j (γ (cx A i_2)) (ph A)) ψ)) x * HS.f ((ee i (γ (cx B i_3)) (ph B)) ((ee j (γ (cx B i_4)) (ph B)) ψ)) x)) = …
    · simp only [χ,sum_ap,smul_ap,sum_mul]; simp only [mul_sum]; scs; /-> x✝⁶ : x✝⁷ ∈ range 43;  x✝⁴ : x✝⁵ ∈ range 43;  x✝² : x✝³ ∈ range 43;  x✝ : x✝¹ ∈ range 43  ⊢ (long) -/ ring
    --> ⊢ ∑ i_1 ∈ range 43, ∑ i_2 ∈ range 43, ∑ i_3 ∈ range 43, ∑ i_4 ∈ range 43, FF A i_1 i_2 * FF B i_3 i_4 * ((∫ (y : Space), HS.f (γ (cx A i_1)) y * HS.f (γ (cx B i_3)) y * ∫ (z : Space), Qf (ds (y, z).1.ofLp (y, z).2.ofLp) * (HS.f (γ (cx A i_2)) z * HS.f (γ (cx B i_4)) z)) * ip ((ee i g0 (ph A)) ((ee j g0 (ph A)) ψ)) ((ee i g0 (ph B)) ((ee j g0 (ph B)) ψ))) = Ga A B * ip (C A) (C B)
    · simp only [Ga,sum_mul]; sr p hp; sr q hq; sr r hr; sr s hs
      --> p : ℕ;  hp : p < 43;  q : ℕ;  hq : q < 43;  r : ℕ;  hr : r < 43;  s : ℕ;  hs : s < 43  ⊢ (long)
      rw [QQe F (F.cx_ A hA p hp) (F.cx_ A hA q hq) (F.cx_ B hB r hr) (F.cx_ B hB s hs),← mul_assoc]; /-> ⊢ FF A p q * FF B r s * QQ (mu (bG (cx A p)) (bG (cx B r))) (mu (bG (cx A q)) (bG (cx B s))) * … = FF A p q * FF B r s * qq (GGx (cx A p) (cx B r)) (GGy (cx A p) (cx B r)) (GGz (cx A p) (cx B r)) (GGs (cx A p) (cx B r)) (GGm (cx A p) (cx B r)) (GGx (cx A q) (cx B s)) (GGy (cx A q) (cx B s)) (GGz (cx A q) (cx B s)) (GGs (cx A q) (cx B s)) (GGm (cx A q) (cx B s)) * ip (C A) (C B) -/ rfl
  refine le_trans ?_ (pr0 F c k h (χ 0+χ 1) ((HI.sr fun A a => .sr (H A a)).cg (fun x => by simp only [sum_range_succ,sum_range_zero,add_ap]; ring) rfl))
  --> ⊢ ∑ A ∈ range 2, CP ψ i j A ≤ 2 * ip ψ (χ 0 + χ 1) - ∑ i ∈ range 2, ∑ i_1 ∈ range 2, Ga i i_1 * ip (C i) (C i_1)
  have E (A) : CP ψ i j A=2*ip ψ (χ A)-(Ga A A+Gx)*ip (C A) (C A) := by
    have a : ip (C A) (C A)=bet ψ i j (ph A) (ph A) (ph A) := (nn2 h _ _ ψ).trans (adj ..).symm
    have b : ip ψ (χ A)=cU A*bet ψ i j (oC A (cp A)) (ph A) (oC A (cp A))+bet ψ i j (oC A (cf A)) (ph A) (oC A (cp A))+bet ψ i j (oC A (cp A)) (ph A) (oC A (cf A))+Σ k 28, bet ψ i j (oC A (cu A k)) (ph A) (oC A (cu A k)) := by
      simp only [oC,betl ψ h,χ,ip_sum,ip_smul,mul_sum,sum_comm (s:=range 28) (t:=range 43),← sum_add_distrib]
      sr p l; sr q l; rw [← sum_mul,bet,adj,FF]; /-> p : ℕ;  l✝ : p < 43;  q : ℕ;  l : q < 43  ⊢ (long) -/ ring
    rw [a,b]; simp only [CP,betc ψ h.symm,ka,ph]; ring
  simp only [sum_range_succ,sum_range_zero,E,ip_add,Gx,ipc (C 1) (C 0)]
  --> ⊢ 0 + (2 * ip ψ (χ 0) - (Ga 0 0 + (|Ga 0 1| + |Ga 1 0|) / 2) * ip (C 0) (C 0)) + (2 * ip ψ (χ 1) - (Ga 1 1 + (|Ga 0 1| + |Ga 1 0|) / 2) * ip (C 1) (C 1)) ≤ 2 * (ip ψ (χ 0) + ip ψ (χ 1)) - (0 + (0 + Ga 0 0 * ip (C 0) (C 0) + Ga 0 1 * ip (C 0) (C 1)) + (0 + Ga 1 0 * ip (C 0) (C 1) + Ga 1 1 * ip (C 1) (C 1)))
  have Y (g : ℝ) := (le_abs_self _).trans ((abs_mul g _).le.trans (mul_le_mul_of_nonneg_left (young (C 0) (C 1) one_pos) (abs_nonneg g)))
  --> Y : ∀ (g : ℝ), g * (2 * ip (C 0) (C 1)) ≤ |g| * (1 * ip (C 0) (C 0) + 1 / 1 * ip (C 1) (C 1))
  linarith [Y (Ga 0 1),Y (Ga 1 0)]
lemma prs {ψ : HN} (c : Continuous ψ.f) (k : HasCompactSupport ψ.f) {u} (a : ∀ σ, AS ψ (SP u σ)) (n : ip ψ ψ=1) : (Σ A 2, (FA A (DO ψ (SP u 0))+FA A (DO ψ (SP u 1))-(2*ka A+2/cm A)))≤∑ j, ∑ i ∈ Iio j, (XE ψ (fun x => 1/‖x j-x i‖)-wc*ip ψ ψ-XE ψ fun x => wk 0 (ds (x j) (x i))) := by
  trans Σ A 2, ∑ j ∈ SP u 1, ∑ i ∈ SP u 0, CP ψ i j A
  --> ⊢ … ≤ ∑ A ∈ range 2, ∑ j ∈ SP u 1, ∑ i ∈ SP u 0, CP ψ i j A
  · refine sle fun A h => ?_
    --> A : ℕ;  h : A < 2
    --> ⊢ FA A (DO ψ (SP u 0)) + FA A (DO ψ (SP u 1)) - (2 * ka A + 2 / cm A) ≤ ∑ j ∈ SP u 1, ∑ i ∈ SP u 0, CP ψ i j A
    obtain ⟨p,q,r,s⟩ := F.core_ A h
    --> p : ka A ≥ 0;  q : cm A > 0;  r : ∀ k < 28, cl A k > 0
    --> s : ∑ p ∈ range 43, ∑ q ∈ range 43, cp A p * SS (cx A p) (cx A q) * cp A q ≤ 1
    rw [SSc F h] at s
    --> s : ip (oC A (cp A)) (oC A (cp A)) ≤ 1
    refine (coreb (a 0) (a 1) n _ _ p q r s).trans_eq ?_
    have X (a p b) : ip (EO ψ (SP u 0) p a) (EO ψ (SP u 1) b p)=∑ j ∈ SP u 1, ∑ i ∈ SP u 0, bet ψ i j a p b := by unfold EO bet; rw [ip_sum]; /-> ⊢ ∑ i ∈ SP u 1, ip (∑ i ∈ SP u 0, (ee i p a) ψ) ((ee i b p) ψ) = ∑ j ∈ SP u 1, ∑ i ∈ SP u 0, ip ((ee i p a) ψ) ((ee j b p) ψ) -/ simp only [sum_ip]
    have Y (a p b) : ip (EO ψ (SP u 1) p a) (EO ψ (SP u 0) b p)=∑ j ∈ SP u 1, ∑ i ∈ SP u 0, bet ψ j i a p b := by unfold EO bet; rw [sum_ip]; /-> ⊢ ∑ i ∈ SP u 1, ip ((ee i p a) ψ) (∑ i ∈ SP u 0, (ee i b p) ψ) = ∑ j ∈ SP u 1, ∑ i ∈ SP u 0, ip ((ee j p a) ψ) ((ee i b p) ψ) -/ simp only [ip_sum]
    simp only [X,Y,CP,ph,sum_add_distrib,mul_sum,sum_comm (s:=range 28) (t:=SP u _)]
  --> ⊢ ∑ A ∈ range 2, ∑ j ∈ SP u 1, ∑ i ∈ SP u 0, CP ψ i j A ≤ …
  simp only [sum_comm (s:=range 2) (t:=SP u _)]
  --> ⊢ ∑ x ∈ SP u 1, ∑ y ∈ SP u 0, ∑ x_1 ∈ range 2, CP ψ y x x_1 ≤ ∑ x, ∑ x_1 < x, ((XE ψ fun x_2 => 1 / ‖x_2 x - x_2 x_1‖) - wc * ip ψ ψ - XE ψ fun x_2 => wk 0 (ds (x_2 x).ofLp (x_2 x_1).ofLp))
  trans ∑ j, ∑ i ∈ Iio j, if sp u j=1 ∧ sp u i=0 then Σ A 2, CP ψ i j A else 0
  --> ⊢ … ≤ ∑ j, ∑ i < j, if sp u j = 1 ∧ sp u i = 0 then ∑ A ∈ range 2, CP ψ i j A else 0
  · rw [SP,sum_filter]; refine le_of_eq ?_; sc j l
    --> j : Fin 9;  l : j ∈ univ  ⊢ (if sp u j = 1 then ∑ y ∈ SP u 0, ∑ x ∈ range 2, CP ψ y j x else 0) = …
    by_cases e : sp u j=1
    --> e : sp u j = 1
    · rw [if_pos e,← sum_filter]; refine sum_congr ?_ fun _ _ => rfl
      --> ⊢ SP u 0 = {a ∈ Iio j | sp u j = 1 ∧ sp u a = 0}
      ext i; simp [SP,sp] at e ⊢; /-> i : Fin 9;  e : u ≤ ↑j  ⊢ ↑i < u ↔ i < j ∧ u ≤ ↑j ∧ ↑i < u -/ omega
    --> e : ¬sp u j = 1
    · simp [e]
  --> ⊢ (∑ j, ∑ i < j, if sp u j = 1 ∧ sp u i = 0 then ∑ A ∈ range 2, CP ψ i j A else 0) ≤ …
  refine sum_le_sum fun j _ => sum_le_sum fun i h => ?_
  --> j : Fin 9;  x✝ : j ∈ univ;  i : Fin 9;  h : i ∈ Iio j
  --> ⊢ (if sp u j = 1 ∧ sp u i = 0 then ∑ A ∈ range 2, CP ψ i j A else 0) ≤ (XE ψ fun x => 1 / ‖x j - x i‖) - wc * ip ψ ψ - XE ψ fun x => wk 0 (ds (x j).ofLp (x i).ofLp)
  have h := (mem_Iio.1 h).ne
  --> h : i ≠ j
  split_ifs; /-> h✝ : sp u j = 1 ∧ sp u i = 0  ⊢ ∑ A ∈ range 2, CP ψ i j A ≤ … -/ exact pr1 F c k h
  --> h✝ : ¬(sp u j = 1 ∧ sp u i = 0)
  --> ⊢ 0 ≤ (XE ψ fun x => 1 / ‖x j - x i‖) - wc * ip ψ ψ - XE ψ fun x => wk 0 (ds (x j).ofLp (x i).ofLp)
  refine le_trans ?_ (pr0 F c k h ((0:ℝ)•ψ) (((hip ψ ψ).mul 0).cg (fun x => by rw [smul_ap]; ring) rfl))
  --> ⊢ 0 ≤ 2 * ip ψ (0 • ψ) - 0 * ip ψ ψ
  rw [ip_smul]; /-> ⊢ 0 ≤ 2 * (0 * ip ψ ψ) - 0 * ip ψ ψ -/ simp

end
section
open Numerics hiding gk g1 ov cb t1 t2
set_option maxRecDepth 10000
def WW (A B : GA) := A.m*B.m*wk (A.s+B.s) (ds A.c B.c)
def W2 {ι κ : Type} (s : Finset ι) (t : Finset κ) (a : ι → GA) (b : κ → GA) := ∑ i ∈ s, ∑ j ∈ t, WW (a i) (b j)
lemma W2c {ι κ : Type} (s : Finset ι) (t : Finset κ) (a b) : W2 s t a b=W2 t s b a := by
  unfold W2 WW; rw [sum_comm]; scs; rw [dsc,add_comm]; /-> x✝³ : κ;  x✝² : x✝³ ∈ t;  x✝¹ : ι;  x✝ : x✝¹ ∈ s  ⊢ (a x✝¹).m * (b x✝³).m * wk ((b x✝³).s + (a x✝¹).s) (ds (b x✝³).c (a x✝¹).c) = (b x✝³).m * (a x✝¹).m * wk ((b x✝³).s + (a x✝¹).s) (ds (b x✝³).c (a x✝¹).c) -/ ring
lemma lcs (n u) (s : Finset ℕ) (a : ℕ → ℝ) (b : ℕ → ℕ → ℝ) : lc n (fun p => ∑ k ∈ s, a k*b k p) u=∑ k ∈ s, a k•lc n (b k) u := by
  simp only [lc,sum_smul,smul_sum,mul_smul]; /-> ⊢ ∑ x ∈ range n, ∑ x_1 ∈ s, a x_1 • b x_1 x • u x = ∑ k ∈ s, ∑ x ∈ range n, a k • b k x • u x -/ exact sum_comm
variable (F : Facts)
include F
lemma W2p {ι : Type} (s : Finset ι) (a : ι → GA) (h : ∀ i ∈ s, 0≤(a i).s) : 0≤W2 s s a a := by
  simp only [W2,WW,wk,mul_sum,← sum_comm (s:=range 4) (t:=s)]
  --> ⊢ 0 ≤ ∑ x ∈ range 4, ∑ y ∈ s, ∑ y_1 ∈ s, (a y).m * (a y_1).m * (wm x * Numerics.gk (ws x + ((a y).s + (a y_1).s)) (ds (a y).c (a y_1).c))
  refine sum_nonneg fun k l => ?_
  --> k : ℕ;  l : k ∈ range 4
  --> ⊢ 0 ≤ ∑ y ∈ s, ∑ y_1 ∈ s, (a y).m * (a y_1).m * (wm k * Numerics.gk (ws k + ((a y).s + (a y_1).s)) (ds (a y).c (a y_1).c))
  obtain ⟨p,q,-⟩ := F.w_ k (mem_range.1 l)
  --> p : ws k > 0;  q : wm k > 0
  let b (i) : GA := ⟨(a i).c,ws k/2+(a i).s,(a i).m⟩
  have P (i) (m : i ∈ s) : 0<(b i).s := add_pos_of_pos_of_nonneg (half_pos p) (h i m)
  have H := (HI.sum fun i m => .sum fun j n => ovh (P i m) (P j n)).mul (wm k)
  --> H : HI (fun x => wm k * ∑ i ∈ s, ∑ i_1 ∈ s, (b i).f x * (b i_1).f x) (wm k * ∑ i ∈ s, ∑ i_1 ∈ s, ov (b i) (b i_1))
  refine (le_of_le_of_eq (integral_nonneg fun y => mul_nonneg q.le ?_) H.2).trans_eq ?_
  --> y : Space  ⊢ 0 ≤ ∑ i ∈ s, ∑ i_1 ∈ s, (b i).f y * (b i_1).f y
  · rw [← sum_mul_sum]; /-> ⊢ 0 ≤ (∑ i ∈ s, (b i).f y) * ∑ j ∈ s, (b j).f y -/ exact mul_self_nonneg _
  --> ⊢ wm k * ∑ i ∈ s, ∑ i_1 ∈ s, ov (b i) (b i_1) = …
  simp only [mul_sum,ov,b,ngk]; sc i m; sc j n
  --> i : ι;  m : i ∈ s;  j : ι;  n : j ∈ s
  --> ⊢ wm k * ((a i).m * (a j).m * gk (ws k / 2 + (a i).s + (ws k / 2 + (a j).s)) (ds (a i).c (a j).c)) = (a i).m * (a j).m * (wm k * gk (ws k + ((a i).s + (a j).s)) (ds (a i).c (a j).c))
  rw [show ws k/2+(a i).s+(ws k/2+(a j).s)=ws k+((a i).s+(a j).s) by ring]; /-> ⊢ wm k * ((a i).m * (a j).m * …) = (a i).m * (a j).m * (wm k * gk (ws k + ((a i).s + (a j).s)) (ds (a i).c (a j).c)) -/ ring
lemma wpt (x : XN) (p : ℝ) (t : ℕ → ℝ) : 0≤(∑ i, ∑ j, wk 0 (ds (x i) (x j))*(p*p))+rJ*(p*p)+qf 52 JJ t-2*(∑ i, WR (x i)*(p*p))+2*(∑ i, Σ s 52, vS s (x i)*p*t s)-2*Σ s 52, WR (WithLp.toLp 2 fun k => zp s k)*(p*t s) := by
  let a (i) : GA := ⟨x i,0,p⟩
  let b (z : ℕ×ℕ) : GA := ⟨nC z.1,rs z.2,-rho z.1 z.2*p⟩
  let c (s) : GA := ⟨fun k => zp s k,0,t s⟩
  let S := range 5×ˢrange 4
  have H := W2p F (univ.disjSum (S.disjSum (range 52))) (Sum.elim a (Sum.elim b c)) (by
    --> ⊢ ∀ i ∈ univ.disjSum (S.disjSum (range 52)), 0 ≤ (Sum.elim a (Sum.elim b c) i).s
    rintro (i|i|i) h; /-> i : Fin 9;  h : Sum.inl i ∈ univ.disjSum (S.disjSum (range 52))  ⊢ 0 ≤ (Sum.elim a (Sum.elim b c) (Sum.inl i)).s -/ exacts [le_rfl,(F.w_ i.2 (by simp [S] at h; exact h.2)).2.2,le_rfl])
  --> H : 0 ≤ W2 (univ.disjSum (S.disjSum (range 52))) (univ.disjSum (S.disjSum (range 52))) (Sum.elim a (Sum.elim b c)) (Sum.elim a (Sum.elim b c))
  have d (a b : ℕ → ℝ) : (Σ k 3, (a k-b k)^2)=ds (fun k => a k) (fun k => b k) := by simp [ds,sum_range_succ]
  have h1 : W2 univ univ a a=∑ i, ∑ j, wk 0 (ds (x i) (x j))*(p*p) := by simp only [W2,WW,a,add_zero]; scs; /-> x✝³ : Fin 9;  x✝² : x✝³ ∈ univ;  x✝¹ : Fin 9;  x✝ : x✝¹ ∈ univ  ⊢ p * p * wk 0 (ds (x x✝³).ofLp (x x✝¹).ofLp) = wk 0 (ds (x x✝³).ofLp (x x✝¹).ofLp) * (p * p) -/ ring
  have h2 : W2 S S b b=rJ*(p*p) := by simp only [W2,WW,b,S,sum_product,rJ,d,sum_mul,nC]; scs; /-> x✝⁷ : ℕ;  x✝⁶ : x✝⁷ ∈ range 5;  x✝⁵ : ℕ;  x✝⁴ : x✝⁵ ∈ range 4;  x✝³ : ℕ;  x✝² : x✝³ ∈ range 5;  x✝¹ : ℕ;  x✝ : x✝¹ ∈ range 4  ⊢ -rho x✝⁷ x✝⁵ * p * (-rho x✝³ x✝¹ * p) * wk (rs x✝⁵ + rs x✝¹) (ds (fun k => nuc x✝⁷ ↑k) fun k => nuc x✝³ ↑k) = rho x✝⁷ x✝⁵ * rho x✝³ x✝¹ * wk (rs x✝⁵ + rs x✝¹) (ds (fun k => nuc x✝⁷ ↑k) fun k => nuc x✝³ ↑k) * (p * p) -/ ring
  have h3 : W2 (range 52) (range 52) c c=qf 52 JJ t := by simp only [W2,WW,c,qf,JJ,d,add_zero]; scs; /-> x✝³ : ℕ;  x✝² : x✝³ ∈ range 52;  x✝¹ : ℕ;  x✝ : x✝¹ ∈ range 52  ⊢ t x✝³ * t x✝¹ * wk 0 (ds (fun k => zp x✝³ ↑k) fun k => zp x✝¹ ↑k) = t x✝³ * wk 0 (ds (fun k => zp x✝³ ↑k) fun k => zp x✝¹ ↑k) * t x✝¹ -/ ring
  have h4 : W2 univ S a b= -∑ i, WR (x i)*(p*p) := by simp only [W2,WW,a,b,S,sum_product,WR,sum_mul,← sum_neg_distrib,zero_add]; scs; /-> x✝⁵ : Fin 9;  x✝⁴ : x✝⁵ ∈ univ;  x✝³ : ℕ;  x✝² : x✝³ ∈ range 5;  x✝¹ : ℕ;  x✝ : x✝¹ ∈ range 4  ⊢ p * (-rho x✝³ x✝¹ * p) * wk (rs x✝¹) (ds (x x✝⁵).ofLp (nC x✝³).ofLp) = -(rho x✝³ x✝¹ * wk (rs x✝¹) (ds (x x✝⁵).ofLp (nC x✝³).ofLp) * (p * p)) -/ ring
  have h5 : W2 univ (range 52) a c=∑ i, Σ s 52, vS s (x i)*p*t s := by simp only [W2,WW,a,c,vSa F,bV,GA.f,wk,ngk,add_zero,sum_mul,mul_sum]; scs; /-> x✝³ : Fin 9;  x✝² : x✝³ ∈ univ;  x✝¹ : ℕ;  x✝ : x✝¹ ∈ range 52  ⊢ ∑ i ∈ range 4, p * t x✝¹ * (wm i * gk (ws i) (ds (x x✝³).ofLp fun k => zp x✝¹ ↑k)) = ∑ i ∈ range 4, wm i * gk (ws i) (ds (x x✝³).ofLp fun k => zp x✝¹ ↑k) * p * t x✝¹ -/ ring
  have h6 : W2 (range 52) S c b= -Σ s 52, WR (WithLp.toLp 2 fun k => zp s k)*(p*t s) := by simp only [W2,WW,c,b,S,sum_product,WR,sum_mul,← sum_neg_distrib,zero_add]; scs; /-> x✝⁵ : ℕ;  x✝⁴ : x✝⁵ ∈ range 52;  x✝³ : ℕ;  x✝² : x✝³ ∈ range 5;  x✝¹ : ℕ;  x✝ : x✝¹ ∈ range 4  ⊢ t x✝⁵ * (-rho x✝³ x✝¹ * p) * wk (rs x✝¹) (ds (fun k => zp x✝⁵ ↑k) (nC x✝³).ofLp) = -(rho x✝³ x✝¹ * wk (rs x✝¹) (ds (fun k => zp x✝⁵ ↑k) (nC x✝³).ofLp) * (p * t x✝⁵)) -/ ring
  have h7 := W2c univ S a b; have h8 := W2c univ (range 52) a c; have h9 := W2c (range 52) S c b
  --> h7 : W2 univ S a b = W2 S univ b a;  h8 : W2 univ (range 52) a c = W2 (range 52) univ c a
  --> h9 : W2 (range 52) S c b = W2 S (range 52) b c
  unfold W2 at *
  --> H : 0 ≤ ∑ i ∈ univ.disjSum (S.disjSum (range 52)), ∑ j ∈ univ.disjSum (S.disjSum (range 52)), WW (Sum.elim a (Sum.elim b c) i) (Sum.elim a (Sum.elim b c) j)
  --> h1 : ∑ i, ∑ j, WW (a i) (a j) = ∑ i, ∑ j, wk 0 (ds (x i).ofLp (x j).ofLp) * (p * p)
  --> h2 : ∑ i ∈ S, ∑ j ∈ S, WW (b i) (b j) = rJ * (p * p)
  --> h3 : ∑ i ∈ range 52, ∑ j ∈ range 52, WW (c i) (c j) = qf 52 JJ t
  --> h4 : ∑ i, ∑ j ∈ S, WW (a i) (b j) = -∑ i, WR (x i) * (p * p)
  --> h5 : ∑ i, ∑ j ∈ range 52, WW (a i) (c j) = ∑ i, ∑ s ∈ range 52, HS.f (vS s) (x i) * p * t s
  --> h6 : ∑ i ∈ range 52, ∑ j ∈ S, WW (c i) (b j) = -∑ s ∈ range 52, WR (WithLp.toLp 2 fun k => zp s ↑k) * (p * t s)
  --> h7 : ∑ i, ∑ j ∈ S, WW (a i) (b j) = ∑ i ∈ S, ∑ j, WW (b i) (a j)
  --> h8 : ∑ i, ∑ j ∈ range 52, WW (a i) (c j) = ∑ i ∈ range 52, ∑ j, WW (c i) (a j)
  --> h9 : ∑ i ∈ range 52, ∑ j ∈ S, WW (c i) (b j) = ∑ i ∈ S, ∑ j ∈ range 52, WW (b i) (c j)
  simp only [sum_disjSum,Sum.elim_inl,Sum.elim_inr,sum_add_distrib] at H
  --> H : 0 ≤ ∑ x, ∑ x_1, WW (a x) (a x_1) + (∑ x ∈ S, ∑ x_1, WW (b x) (a x_1) + ∑ x ∈ range 52, ∑ x_1, WW (c x) (a x_1)) + (∑ x, ∑ x_1 ∈ S, WW (a x) (b x_1) + (∑ x ∈ S, ∑ x_1 ∈ S, WW (b x) (b x_1) + ∑ x ∈ range 52, ∑ x_1 ∈ S, WW (c x) (b x_1)) + (∑ x, ∑ x_1 ∈ range 52, WW (a x) (c x_1) + (∑ x ∈ S, ∑ x_1 ∈ range 52, WW (b x) (c x_1) + ∑ x ∈ range 52, ∑ x_1 ∈ range 52, WW (c x) (c x_1))))
  linarith
lemma aJa {s} (h : s<2) (x : ℕ → ℝ) : qf 52 JJ (fun r => Σ k 52, aa s r k*x k)≤Σ k 52, x k*x k := by
  have H : 0≤ qf 52 (fun k l => ((if k=l then 1 else 0:ℕ):ℝ)-Σ a 52, Σ b 52, aa s a k*JJ a b*aa s b l) x := F.aa_ s h x
  simp only [qf_sub,qf_sum,sub_nonneg] at H
  --> H : ∑ x_1 ∈ range 52, ∑ k ∈ range 52, qf 52 (fun i j => aa s x_1 i * JJ x_1 k * aa s k j) x ≤ qf 52 (fun i j => ↑(if i = j then 1 else 0)) x
  refine le_trans (le_of_eq ?_) (H.trans_eq ?_)
  --> ⊢ … = ∑ x_1 ∈ range 52, ∑ k ∈ range 52, qf 52 (fun i j => aa s x_1 i * JJ x_1 k * aa s k j) x
  · simp only [qf,sum_mul]; simp only [mul_sum]; sc a _h; sc b _h; sc k _h; sc l _h; /-> a : ℕ;  _h✝² : a ∈ range 52;  b : ℕ;  _h✝¹ : b ∈ range 52;  k : ℕ;  _h✝ : k ∈ range 52;  l : ℕ;  _h : l ∈ range 52  ⊢ aa s a k * x k * JJ a b * (aa s b l * x l) = x k * (aa s a k * JJ a b * aa s b l) * x l -/ ring
  --> ⊢ qf 52 (fun i j => ↑(if i = j then 1 else 0)) x = ∑ k ∈ range 52, x k * x k
  · unfold qf; sr k l; /-> k : ℕ;  l : k < 52  ⊢ ∑ j ∈ range 52, x k * (fun i j => ↑(if i = j then 1 else 0)) k j * x j = x k * x k -/ simp [l]
lemma wpart {s} (h : s<2) {ψ : HN} {u} (a : ∀ σ, AS ψ (SP u σ)) : 0≤(∑ i, ∑ j, XE ψ fun x => wk 0 (ds (x i) (x j)))+rJ*ip ψ ψ+(∑ i, FB (la s) (oP (2*s+sp u i)) (oR (2*s+sp u i)) (oU (2*s+sp u i)) (dd ψ i))-2*(∑ i, XE ψ fun x => WR (x i))-2*∑ i, FS (2*s+sp u i) (dd ψ i) := by
  have B := Kb a (fun σ => oP (2*s+σ)) (fun σ => oR (2*s+σ)) (fun σ => oU (2*s+σ)) (fun σ => ZZ (2*s+σ)) (la s) (F.la_ s h) (fun σ a k => lcs 106 γ (range 52) (fun b => ZZ (2*s+σ) a b k) (RR (2*s+σ) a)) (F.ZZ_ s h)
  --> B : ∑ k ∈ range 52, ip (KK ψ u (fun σ => oP (2 * s + σ)) (fun σ => oU (2 * s + σ)) k) (KK ψ u (fun σ => oP (2 * s + σ)) (fun σ => oU (2 * s + σ)) k) ≤ ∑ i, FB (la s) (oP (2 * s + sp u i)) (oR (2 * s + sp u i)) (oU (2 * s + sp u i)) (dd ψ i)
  set K := KK ψ u (fun σ => oP (2*s+σ)) (fun σ => oU (2*s+σ))
  let t (r) : HN := Σ k 52, aa s r k•K k
  have H := (((((HI.sum (s:=univ) fun i _ => .sum (s:=univ) fun j _ => xe ψ (wkb F le_rfl (measurable_pi_apply i) (measurable_pi_apply j))).add ((hip ψ ψ).mul rJ)).add (.sr (n:=52) fun k _ => hip (K k) (K k))).sub ((HI.sum (s:=univ) fun i _ => xe ψ ((WRbm F).comp (measurable_pi_apply i))).mul 2)).add ((HI.sum (s:=univ) fun i _ => .sr (n:=52) fun r _ => hip (MV i (vS r) ψ) (t r)).mul 2)).sub ((HI.sr (n:=52) fun r _ => (hip ψ (t r)).mul (WR (WithLp.toLp 2 fun k => zp r k))).mul 2)
  have P := ((hip ψ ψ).mul 0).le H fun x => by
    --> x : XN
    --> ⊢ 0 * (HS.f ψ x * HS.f ψ x) ≤ ∑ i, ∑ i_1, wk 0 (ds (x i).ofLp (x i_1).ofLp) * (HS.f ψ x * HS.f ψ x) + rJ * (HS.f ψ x * HS.f ψ x) + ∑ i ∈ range 52, HS.f (K i) x * HS.f (K i) x - 2 * ∑ i, WR (x i) * (HS.f ψ x * HS.f ψ x) + 2 * ∑ i, ∑ i_1 ∈ range 52, HS.f (MV i (vS i_1) ψ) x * HS.f (t i_1) x - 2 * ∑ i ∈ range 52, WR (WithLp.toLp 2 fun k => zp i ↑k) * (HS.f ψ x * HS.f (t i) x)
    have A := wpt F x (ψ x) (fun r => t r x)
    --> A : 0 ≤ (∑ i, ∑ j, wk 0 (ds (x i).ofLp (x j).ofLp) * (HS.f ψ x * HS.f ψ x) + rJ * (HS.f ψ x * HS.f ψ x) + qf 52 JJ fun r => HS.f (t r) x) - 2 * ∑ i, WR (x i) * (HS.f ψ x * HS.f ψ x) + 2 * ∑ i, ∑ s ∈ range 52, HS.f (vS s) (x i) * HS.f ψ x * HS.f (t s) x - 2 * ∑ s ∈ range 52, WR (WithLp.toLp 2 fun k => zp s ↑k) * (HS.f ψ x * HS.f (t s) x)
    have B := aJa F h fun k => K k x
    --> B : (qf 52 JJ fun r => ∑ k ∈ range 52, aa s r k * HS.f (K k) x) ≤ ∑ k ∈ range 52, HS.f (K k) x * HS.f (K k) x
    simp only [MV_ap,t,sum_ap,smul_ap] at A ⊢; linarith
  --> P : 0 * ip ψ ψ ≤ ((∑ i, ∑ i_1, XE ψ fun x => wk 0 (ds (x i).ofLp (x i_1).ofLp)) + rJ * ip ψ ψ + ∑ i ∈ range 52, ip (K i) (K i) - 2 * ∑ i, XE ψ fun x => WR (x i)) + 2 * ∑ i, ∑ i_1 ∈ range 52, ip (MV i (vS i_1) ψ) (t i_1) - 2 * ∑ i ∈ range 52, WR (WithLp.toLp 2 fun k => zp i ↑k) * ip ψ (t i)
  have Z (r) : ip ψ (t r)=0 := by
    have this (i a b) : ip ψ (ee i a b ψ-ee i b a ψ)=0 := by rw [ip_sub,← adj,ipc,sub_self]
    simp only [t,K,KK,ip_sum,ip_smul,this,sum_const_zero,mul_zero]
  have S (i) : (Σ r 52, ip (MV i (vS r) ψ) (t r))= -FS (2*s+sp u i) (dd ψ i) := by
    have e : (2*s+sp u i)/2=s := by unfold sp; /-> ⊢ (2 * s + if ↑i < u then 0 else 1) / 2 = s -/ split_ifs <;> omega
    have O (t a r) : oS t a r=Σ k 52, aa (t/2) r k•oU t a k := lcs 106 γ (range 52) (aa (t/2) r) (uu t a)
    have M (r k) : ip (MV i (vS r) ψ) (K k)=Σ a 6, (dd ψ i (ml (vS r) (oP (2*s+sp u i) a)) (oU (2*s+sp u i) a k)-dd ψ i (ml (vS r) (oU (2*s+sp u i) a k)) (oP (2*s+sp u i) a)) := by
      simp only [K,KK,ip_sum,srcf]; rw [sum_comm]; /-> ⊢ (∑ y ∈ range 6, ∑ x, if i = x then dd ψ x ((ml (vS r)) (oP (2 * s + sp u x) y)) (oU (2 * s + sp u x) y k) - dd ψ x ((ml (vS r)) (oU (2 * s + sp u x) y k)) (oP (2 * s + sp u x) y) else 0) = … -/ simp only [sum_ite_eq,mem_univ,if_true]
    have R (a) (c : ℕ → ℝ) (b : ℕ → H1) : dd ψ i a (Σ k 52, c k•b k)=Σ k 52, c k*dd ψ i a (b k) := by simp only [dd,ee_r,ip_sum,ip_smul]
    have L (a) (c : ℕ → ℝ) (b : ℕ → H1) : dd ψ i (Σ k 52, c k•b k) a=Σ k 52, c k*dd ψ i (b k) a := by rw [ddc,R]; scs; /-> x✝ : x✝¹ ∈ range 52  ⊢ c x✝¹ * dd ψ i a (b x✝¹) = c x✝¹ * dd ψ i (b x✝¹) a -/ rw [ddc]
    simp only [t,ip_sum,ip_smul,M,FS,O,e,map_sum,map_smul,L,R,← sum_sub_distrib,← sum_neg_distrib,mul_sum,sum_comm (s:=range 6) (t:=range 52)]; sc a _h; sc b _h; sc k _h; /-> a : ℕ;  _h✝¹ : a ∈ range 52;  b : ℕ;  _h✝ : b ∈ range 52;  k : ℕ;  _h : k ∈ range 6  ⊢ aa s a b * (dd ψ i ((ml (vS a)) (oP (2 * s + sp u i) k)) (oU (2 * s + sp u i) k b) - dd ψ i ((ml (vS a)) (oU (2 * s + sp u i) k b)) (oP (2 * s + sp u i) k)) = -(aa s a b * dd ψ i ((ml (vS a)) (oU (2 * s + sp u i) k b)) (oP (2 * s + sp u i) k) - aa s a b * dd ψ i ((ml (vS a)) (oP (2 * s + sp u i) k)) (oU (2 * s + sp u i) k b)) -/ ring
  simp only [Z,S,mul_zero,sum_const_zero,sum_neg_distrib] at P; /-> P : 0 * ip ψ ψ ≤ ((∑ x, ∑ x_1, XE ψ fun x_2 => wk 0 (ds (x_2 x).ofLp (x_2 x_1).ofLp)) + rJ * ip ψ ψ + ∑ i ∈ range 52, ip (K i) (K i) - 2 * ∑ i, XE ψ fun x => WR (x i)) + 2 * -∑ x, FS (2 * s + sp u x) (dd ψ x) - 0 -/ linarith
lemma lowb {s} (h : s<2) : low s+nuclearRepulsion nuclei ∈ lowerBounds ((SY (5+s)).energy '' {ψ | (SY (5+s)).IsState ψ}) := by
  rintro _ ⟨f,⟨c,k,al,n⟩,rfl⟩
  --> f : (Fin 9 → Space) → ℝ;  c : ContDiff ℝ (↑⊤) f;  k : HasCompactSupport f
  --> al : (SY (5 + s)).Allowed f;  n : ∫ (x : Fin 9 → Space), f x ^ 2 = 1
  --> ⊢ low s + nuclearRepulsion nuclei ≤ (SY (5 + s)).energy f
  obtain ⟨ψ,rfl⟩ : ∃ ψ : HN, ψ.f=f := ⟨cH f c.continuous k,rfl⟩
  --> ⊢ low s + nuclearRepulsion nuclei ≤ (SY (5 + s)).energy (HS.f ψ)
  replace n : ip ψ ψ=1 := by simp only [sq] at n; /-> n : ∫ (x : Fin 9 → Space), HS.f ψ x * HS.f ψ x = 1 -/ exact n
  have a (σ) : AS ψ (SP (5+s) σ) := fun i p j q e => al.1 i j e (by
    --> σ : ℕ;  i : Fin 9;  p : i ∈ SP (5 + s) σ;  j : Fin 9;  q : j ∈ SP (5 + s) σ;  e : i ≠ j
    --> ⊢ ↑i < 5 + s ↔ ↑j < 5 + s
    simp only [SP,sp,mem_filter] at p q; /-> p : i ∈ {i | (if ↑i < 5 + s then 0 else 1) = σ};  q : j ∈ {i | (if ↑i < 5 + s then 0 else 1) = σ} -/ grind)
  let g (i l) : HN := cH _ (fdc c (EK i l)) (k.fderiv_apply ℝ _)
  have E : (SY (5+s)).energy ψ.f=(∑ i, (1/2*∑ l, ip (g i l) (g i l)+(∑ j ∈ Iio i, XE ψ fun x => 1/‖x i-x j‖)-XE ψ fun x => VN (x i)))+nuclearRepulsion nuclei*ip ψ ψ := by
    rw [ene]
    --> ⊢ ∫ (x : Fin 9 → Space), ∑ i, ∑ k, 1 / 2 * (fderiv ℝ (HS.f ψ) x) (EK i k) ^ 2 + PV x * HS.f ψ x ^ 2 = …
    refine (((HI.sum fun i _ => (((HI.sum fun l _ => hip (g i l) (g i l)).mul (1/2)).add (.sum fun j (m : j ∈ Iio i) => .of (sing c.continuous k i (· j) (continuous_apply j) fun x y => by simp [(mem_Iio.1 m).ne]))).sub (.of (vni fun z => sing c.continuous k i (fun _ => z) continuous_const fun _ _ => rfl))).add ((hip ψ ψ).mul _)).cg (fun x => ?_) rfl).2
    --> x : XN
    --> ⊢ ∑ i, (1 / 2 * ∑ i_1, HS.f (g i i_1) x * HS.f (g i i_1) x + ∑ i_1 < i, 1 / ‖x i - x i_1‖ * (HS.f ψ x * HS.f ψ x) - VN (x i) * (HS.f ψ x * HS.f ψ x)) + nuclearRepulsion nuclei * (HS.f ψ x * HS.f ψ x) = …
    simp only [PV,coulomb,VN,g,cH,mk_ap,sq,sum_sub_distrib,sum_add_distrib,add_mul,sub_mul,sum_mul,mul_sum]; ring
  have O := sum_nonneg (s:=univ) fun i _ => onel F c k i (t:=2*s+sp (5+s) i) (by unfold sp; /-> i : Fin 9;  x✝ : i ∈ univ  ⊢ (2 * s + if ↑i < 5 + s then 0 else 1) < 4 -/ split_ifs <;> omega)
  --> O : 0 ≤ ∑ i, ((((1 / 2 * ∑ k, ∫ (x : XN), (fderiv ℝ (HS.f ψ) x) (EK i k) * (fderiv ℝ (HS.f ψ) x) (EK i k)) - XE ψ fun x => VN (x i)) + XE ψ fun x => WR (x i)) + sh (2 * s + sp (5 + s) i) * ip ψ ψ + OB (2 * s + sp (5 + s) i) (dd ψ i))
  have e (i) : (2*s+sp (5+s) i)/2=s := by unfold sp; /-> ⊢ (2 * s + if ↑i < 5 + s then 0 else 1) / 2 = s -/ split_ifs <;> omega
  have G (i l) : (∫ x, fderiv ℝ ψ.f x (EK i l)*fderiv ℝ ψ.f x (EK i l))=ip (g i l) (g i l) := rfl
  have W := wpart F h a
  --> W : 0 ≤ ((∑ i, ∑ j, XE ψ fun x => wk 0 (ds (x i).ofLp (x j).ofLp)) + rJ * ip ψ ψ + ∑ i, FB (la s) (oP (2 * s + sp (5 + s) i)) (oR (2 * s + sp (5 + s) i)) (oU (2 * s + sp (5 + s) i)) (dd ψ i) - 2 * ∑ i, XE ψ fun x => WR (x i)) - 2 * ∑ i, FS (2 * s + sp (5 + s) i) (dd ψ i)
  rw [half9 _ fun i j => by congr 1; funext x; rw [dsc]] at W
  --> W : 0 ≤ (((∑ i, XE ψ fun x => wk 0 (ds (x i).ofLp (x i).ofLp)) + 2 * ∑ i, ∑ j < i, …) + rJ * ip ψ ψ + … - 2 * ∑ i, XE ψ fun x => WR (x i)) - …
  have D (i) : XE ψ (fun x => wk 0 (ds (x i) (x i)))=wk 0 0 := by have z : ∀ a, ds a a=0 := fun a => (by simp [ds]); simp only [XE,z]; /-> ⊢ ∫ (x : XN), wk 0 0 * (HS.f ψ x * HS.f ψ x) = wk 0 0 -/ exact ((hip ψ ψ).mul _).2.trans (by rw [n,mul_one])
  have P := prs F c.continuous k a n
  --> P : ∑ A ∈ range 2, (FA A (DO ψ (SP (5 + s) 0)) + FA A (DO ψ (SP (5 + s) 1)) - (2 * ka A + 2 / cm A)) ≤ ∑ j, ∑ i < j, ((XE ψ fun x => 1 / ‖x j - x i‖) - wc * ip ψ ψ - XE ψ fun x => wk 0 (ds (x j).ofLp (x i).ofLp))
  have C : ∑ j : Fin 9, ∑ i ∈ Iio j, wc=36*wc := by simp only [sum_const,Fin.card_Iio]; simp [Fin.sum_univ_succ]; /-> ⊢ wc + ((1 + 1) * wc + ((1 + 1 + 1) * wc + ((1 + 1 + 1 + 1) * wc + ((1 + 1 + 1 + 1 + 1) * wc + ((1 + 1 + 1 + 1 + 1 + 1) * wc + ((1 + 1 + 1 + 1 + 1 + 1 + 1) * wc + (1 + 1 + 1 + 1 + 1 + 1 + 1 + 1) * wc)))))) = 36 * wc -/ ring
  have C9 : ∑ j : Fin 9, wk 0 0=9*wk 0 0 := by simp
  have A : ∑ i, (Σ A 2, FA A (dd ψ i))=Σ A 2, (FA A (DO ψ (SP (5+s) 0))+FA A (DO ψ (SP (5+s) 1))) := by
    rw [sum_comm]; sr A l
    --> A : ℕ;  l : A < 2  ⊢ ∑ x, FA A (dd ψ x) = FA A (DO ψ (SP (5 + s) 0)) + FA A (DO ψ (SP (5 + s) 1))
    have this (S) : FA A (DO ψ S)=∑ i ∈ S, FA A (dd ψ i) := by simp only [FA,FC,DO,sum_sub_distrib,sum_add_distrib,← mul_sum,← sum_comm (s:=range 28) (t:=S)]
    rw [this,this,spsum (5+s) fun _ i => FA A (dd ψ i),sum_range_succ,sum_range_one]
  have B : ∑ i, (Σ k 60, dd ψ i (oO (2*s+sp (5+s) i) k) (oO (2*s+sp (5+s) i) k))≤Σ σ 2, Σ k 60, Numerics.on (2*s+σ) k := by
    rw [spsum (5+s) fun σ i => Σ k 60, dd ψ i (oO (2*s+σ) k) (oO (2*s+σ) k)]
    --> ⊢ ∑ σ ∈ range 2, ∑ i ∈ SP (5 + s) σ, ∑ k ∈ range 60, dd ψ i (oO (2 * s + σ) k) (oO (2 * s + σ) k) ≤ …
    refine sle fun σ _ => ?_; rw [sum_comm]; refine sle fun k _ => ?_
    --> σ : ℕ;  x✝¹ : σ < 2;  k : ℕ;  x✝ : k < 60
    --> ⊢ ∑ x ∈ SP (5 + s) σ, dd ψ x (oO (2 * s + σ) k) (oO (2 * s + σ) k) ≤ on (2 * s + σ) k
    rw [Numerics.on,ipL (SSe F)]; /-> ⊢ … ≤ ip (lc 748 (oo (2 * s + σ) k) γ) (lc 748 (oo (2 * s + σ) k) γ) -/ exact pauli (a σ) n _
  rw [sum_range_succ _ 1,sum_range_one,add_zero] at B
  --> B : … ≤ ∑ k ∈ range 60, on (2 * s) k + ∑ k ∈ range 60, on (2 * s + 1) k
  have S : ∑ i, sh (2*s+sp (5+s) i)=((5+s:ℕ):ℝ)*sh (2*s)+((4-s:ℕ):ℝ)*sh (2*s+1) := by
    clear * - h; interval_cases s <;> simp [Fin.sum_univ_succ,sp] <;> ring
  simp only [OB,e,G,D,n,mul_one,sum_add_distrib,sum_sub_distrib,← mul_sum] at O E W P A
  --> E : (SY (5 + s)).energy (HS.f ψ) = ((1 / 2 * ∑ i, ∑ l, ip (g i l) (g i l) + ∑ x, ∑ j < x, XE ψ fun x_1 => 1 / ‖x_1 x - x_1 j‖) - ∑ x, XE ψ fun x_1 => VN (x_1 x)) + nuclearRepulsion nuclei
  --> W : 0 ≤ ((∑ x, wk 0 0 + 2 * ∑ x, ∑ x_1 < x, XE ψ fun x_2 => wk 0 (ds (x_2 x).ofLp (x_2 x_1).ofLp)) + rJ + … - 2 * ∑ i, XE ψ fun x => WR (x i)) - …
  --> P : ∑ x ∈ range 2, FA x (DO ψ (SP (5 + s) 0)) + ∑ x ∈ range 2, FA x (DO ψ (SP (5 + s) 1)) - (2 * ∑ i ∈ range 2, ka i + ∑ x ∈ range 2, 2 / cm x) ≤ (∑ x, ∑ x_1 < x, XE ψ fun x_2 => 1 / ‖x_2 x - x_2 x_1‖) - ∑ x, ∑ x < x, wc - ∑ x, ∑ x_1 < x, XE ψ fun x_2 => wk 0 (ds (x_2 x).ofLp (x_2 x_1).ofLp)
  --> A : ∑ i, ∑ A ∈ range 2, FA A (dd ψ i) = ∑ x ∈ range 2, FA x (DO ψ (SP (5 + s) 0)) + ∑ x ∈ range 2, FA x (DO ψ (SP (5 + s) 1))
  simp only [low,sum_add_distrib,← mul_sum]
  --> ⊢ -9 / 2 * wk 0 0 + 36 * wc - rJ / 2 - (2 * ∑ i ∈ range 2, ka i + ∑ x ∈ range 2, 2 / cm x) - ↑(5 + s) * sh (2 * s) - ↑(4 - s) * sh (2 * s + 1) - ∑ k ∈ range 60, on (2 * s) k - ∑ k ∈ range 60, on (2 * s + 1) k + nuclearRepulsion nuclei ≤ (SY (5 + s)).energy (HS.f ψ)
  linarith

end
section
open Numerics hiding gk g1 ov cb t1 t2
set_option maxRecDepth 10000
def gv (s k i : ℕ) := lc 106 (GS s k i) γ
def S2 := range 106×ˢrange 106
def B2 (a b : ℕ → ℝ) (M : ℕ×ℕ → ℝ) := ∑ z ∈ S2, a z.1*b z.2*M z
def m2 (z : ℕ×ℕ) := mu (bG z.1) (bG z.2)
lemma S2m {z} (h : z ∈ S2) : z.1<106 ∧ z.2<106 := by simpa only [S2,mem_product,mem_range] using h
lemma S2s (f : ℕ×ℕ → ℝ) : ∑ z ∈ S2, f z=Σ p 106, Σ q 106, f (p,q) := sum_product ..
attribute [irreducible] S2
variable (F : Facts)
include F
lemma gvs (s k i) : gv s (k+1) i=if i< k+1 then gv s k i else gv s k i-(ip (gv s k i) (gv s k k)/ip (gv s k k) (gv s k k))•gv s k k := by
  simp only [gv,← SS6 F]; split_ifs with h
  --> h : i < k + 1  ⊢ lc 106 (GS s (k + 1) i) γ = lc 106 (GS s k i) γ
  · unfold lc; sr p l; /-> p : ℕ;  l : p < 106  ⊢ GS s (k + 1) i p • γ p = GS s k i p • γ p -/ rw [GS,if_neg (by omega),if_pos h,Nat.add_sub_cancel]
  --> h : ¬i < k + 1
  --> ⊢ lc 106 (GS s (k + 1) i) γ = lc 106 (GS s k i) γ - ((∑ p ∈ range 106, ∑ q ∈ range 106, GS s k i p * SS p q * GS s k k q) / ∑ p ∈ range 106, ∑ q ∈ range 106, GS s k k p * SS p q * GS s k k q) • lc 106 (GS s k k) γ
  · simp only [lc,smul_sum,← sum_sub_distrib]; sr p l; /-> p : ℕ;  l : p < 106  ⊢ GS s (k + 1) i p • γ p = GS s k i p • γ p - … • GS s k k p • γ p -/ rw [GS,if_neg (by omega),if_neg h,Nat.add_sub_cancel,sub_smul,mul_smul]
lemma gvo {s} (h : s<2) (k) (l : k≤6) : ∀ j< k, ∀ i, j< i → ip (gv s k i) (gv s k j)=0 := by
  induction k with
  --> l : 0 ≤ 6  ⊢ ∀ j < 0, ∀ (i : ℕ), j < i → ip (gv s 0 i) (gv s 0 j) = 0
  | zero => simp
  | succ k H =>
    --> H : k ≤ 6 → ∀ j < k, ∀ (i : ℕ), j < i → ip (gv s k i) (gv s k j) = 0;  l : k + 1 ≤ 6
    --> ⊢ ∀ j < k + 1, ∀ (i : ℕ), j < i → ip (gv s (k + 1) i) (gv s (k + 1) j) = 0
    have H := H (by omega)
    --> H : ∀ j < k, ∀ (i : ℕ), j < i → ip (gv s k i) (gv s k j) = 0
    have S (m) (e : k≤ m) : gv s m k=gv s k k := by
      induction m,e using Nat.le_induction with
      --> ⊢ gv s k k = gv s k k
      | base => rfl
      --> I : gv s m k = gv s k k  ⊢ gv s (m + 1) k = gv s k k
      | succ m e I => rw [gvs F,if_pos (by omega),I]
    have N := F.Gn_ s h k l
    --> N : Gn s k > 0
    rw [Gn,SS6 F,← gv,S 6 (by omega)] at N
    --> N : ip (gv s k k) (gv s k k) > 0
    intro j a i b
    --> j : ℕ;  a : j < k + 1;  i : ℕ;  b : j < i
    rw [gvs F s k j,if_pos a,gvs F]; split_ifs with c
    --> c : i < k + 1  ⊢ ip (gv s k i) (gv s k j) = 0
    · exact H j (by omega) i b
    --> c : ¬i < k + 1
    --> ⊢ ip (gv s k i - (ip (gv s k i) (gv s k k) / ip (gv s k k) (gv s k k)) • gv s k k) (gv s k j) = 0
    rw [sub_ip,smul_ip]; by_cases e : j=k
    --> e : j = k
    --> ⊢ ip (gv s k i) (gv s k j) - ip (gv s k i) (gv s k k) / ip (gv s k k) (gv s k k) * ip (gv s k k) (gv s k j) = 0
    · rw [e,div_mul_cancel₀ _ N.ne',sub_self]
    --> e : ¬j = k
    --> ⊢ ip (gv s k i) (gv s k j) - ip (gv s k i) (gv s k k) / ip (gv s k k) (gv s k k) * ip (gv s k k) (gv s k j) = 0
    · rw [H j (by omega) i b,H j (by omega) k (by omega)]; /-> ⊢ 0 - ip (gv s k i) (gv s k k) / ip (gv s k k) (gv s k k) * 0 = 0 -/ ring
lemma COo {s} (h : s<2) {i j} (a : i<6) (b : j<6) : ip (lc 106 (CO s i) γ) (lc 106 (CO s j) γ)=if i=j then 1 else 0 := by
  have this (i) : lc 106 (CO s i) γ=(1/√(Gn s i))•gv s 6 i := by simp only [gv,lc,CO,smul_sum,mul_smul]
  rw [this,this,smul_ip,ip_smul]
  --> ⊢ 1 / √(Gn s i) * (1 / √(Gn s j) * ip (gv s 6 i) (gv s 6 j)) = if i = j then 1 else 0
  rcases lt_trichotomy i j with c|rfl|c
  --> c : i < j
  · rw [ipc,gvo F h 6 le_rfl i a j c]; /-> ⊢ 1 / √(Gn s i) * (1 / √(Gn s j) * 0) = if i = j then 1 else 0 -/ simp [c.ne]
  --> b : i < 6  ⊢ 1 / √(Gn s i) * (1 / √(Gn s i) * ip (gv s 6 i) (gv s 6 i)) = if i = i then 1 else 0
  · have N := F.Gn_ s h i a
    --> N : Gn s i > 0
    rw [gv,← SS6 F,← Gn,if_pos rfl]; field_simp; /-> ⊢ Gn s i = √(Gn s i) ^ 2 -/ rw [sq_sqrt N.le]
  --> c : j < i
  · rw [gvo F h 6 le_rfl j b i c]; simp [c.ne']
lemma uppb {s} (h : s<2) {E0} (bd : E0 ∈ lowerBounds ((SY (5+s)).energy '' {ψ | (SY (5+s)).IsState ψ})) : E0≤ upp s+nuclearRepulsion nuclei := by
  let C (i : Fin 9) := CO s (oc s i)
  let f (i) := lc 106 (C i) γ
  have P {p} (l : p<106) : 0<(bG p).s := Gp F (by omega)
  have M {z} (l : z ∈ S2) : 0<(m2 z).s := mup (P (S2m l).1) (P (S2m l).2)
  have fa (i y) : f i y=Σ p 106, C i p*(bG p).f y := by simp only [f,lc,sum_ap,smul_ap]; sr p l; /-> p : ℕ;  l : p < 106  ⊢ C i p * HS.f (γ p) y = C i p * (bG p).f y -/ rw [γa F (by omega)]
  have ff (i j y) : f i y*f j y=B2 (C i) (C j) fun z => (m2 z).f y := by
    rw [fa,fa,sum_mul_sum,B2,S2s]; sr p l; sr q k; simp only [m2]; rw [muf (P l) (P k)]; /-> p : ℕ;  l : p < 106;  q : ℕ;  k : q < 106  ⊢ C i p * (bG p).f y * (C j q * (bG q).f y) = C i p * C j q * ((bG p).f y * (bG q).f y) -/ ring
  let g (i k) := lc 106 (C i) fun p => (bG p).d k
  have d (i) : DR (f i) (g i) := fun k y => by
    --> i : Fin 9;  k : Fin 3;  y : Space
    --> ⊢ HasDerivAt (fun t => HS.f (f i) (y + t • ek k)) (HS.f (g i k) y) 0
    simp only [fa,g,lc,sum_ap,smul_ap]
    --> ⊢ HasDerivAt (fun t => ∑ p ∈ range 106, C i p * (bG p).f (y + t • ek k)) (∑ i_1 ∈ range 106, C i i_1 * HS.f ((bG i_1).d k) y) 0
    refine HasDerivAt.fun_sum fun p l => .const_mul _ ?_
    --> p : ℕ;  l : p ∈ range 106  ⊢ HasDerivAt (fun t => (bG p).f (y + t • ek k)) (HS.f ((bG p).d k) y) 0
    simpa only [Gha (P (mem_range.1 l))] using Gdr (P (mem_range.1 l)) k y
  refine (hfu (f:=f) bd (fun k l e => ?_) (SDa (by omega) fun k => lc 106 (CO s k) γ) (fun i => ?_) d (n:=fun i j => B2 (C i) (C j) fun z => Σ A 5, cb (m2 z) ⟨nC A,0,nz A⟩) (fun i j => ?_) (v:=fun a b c d => B2 (C a) (C b) fun z => B2 (C c) (C d) fun w => cb (m2 z) (m2 w)) (fun a b c d => ?_) (fun a b c d => ?_)).trans_eq ?_
  --> k l : Fin 9;  e : sp (5 + s) k = sp (5 + s) l  ⊢ ip (f k) (f l) = if k = l then 1 else 0
  · have a := k.2; have b := l.2
    --> a : ↑k < 9;  b : ↑l < 9
    refine (COo F h (by unfold oc; split_ifs <;> omega) (by unfold oc; split_ifs <;> omega)).trans (if_congr ?_ rfl rfl)
    --> ⊢ oc s ↑k = oc s ↑l ↔ k = l
    unfold sp at e; unfold oc; /-> e : (if ↑k < 5 + s then 0 else 1) = if ↑l < 5 + s then 0 else 1  ⊢ ((if ↑k < 5 + s then ↑k else ↑k - (5 + s)) = if ↑l < 5 + s then ↑l else ↑l - (5 + s)) ↔ k = l -/ split_ifs at e ⊢ <;> omega
  --> i : Fin 9  ⊢ ContDiff ℝ (↑⊤) (HS.f (f i))
  · rw [show (f i).f=_ from funext (fa i)]; unfold GA.f gk ds; /-> ⊢ ContDiff ℝ ↑⊤ fun x => ∑ p ∈ range 106, C i p * ((bG p).m * (rexp (-((x.ofLp 0 - (bG p).c 0) ^ 2 + (x.ofLp 1 - (bG p).c 1) ^ 2 + (x.ofLp 2 - (bG p).c 2) ^ 2) / (bG p).s) / √(π * (bG p).s) ^ 3)) -/ fun_prop
  --> i j : Fin 9
  --> ⊢ HI (fun y => VN y * (HS.f (f i) y * HS.f (f j) y)) (B2 (C i) (C j) fun z => ∑ A ∈ range 5, cb (m2 z) { c := (nC A).ofLp, s := 0, m := nz A })
  · refine (HI.sum fun z l => (HI.sum fun A _ => cb1 (M l) (nC A) (nz A)).mul _).cg (fun y => ?_) rfl
    --> y : Space  ⊢ ∑ i_1 ∈ S2, C i i_1.1 * C j i_1.2 * ∑ i ∈ range 5, nz i / ‖y - nC i‖ * (m2 i_1).f y = …
    rw [ff,B2,mul_sum]; sc z l; rw [← sum_mul,VNe]; /-> z : ℕ × ℕ;  l : z ∈ S2  ⊢ C i z.1 * C j z.2 * ((∑ i ∈ range 5, nz i / ‖y - nC i‖) * (m2 z).f y) = (∑ A ∈ range 5, nz A / ‖y - nC A‖) * (C i z.1 * C j z.2 * (m2 z).f y) -/ ring
  --> a b c d : Fin 9
  --> ⊢ HI (fun z => 1 / ‖z.1 - z.2‖ * (HS.f (f a) z.1 * HS.f (f b) z.1 * (HS.f (f c) z.2 * HS.f (f d) z.2))) (B2 (C a) (C b) fun z => B2 (C c) (C d) fun w => cb (m2 z) (m2 w))
  · refine (HI.sum fun z l => (HI.sum fun w k => (cb2 (M l) (M k)).mul _).mul _).cg (fun y => ?_) rfl
    --> y : Space × Space
    --> ⊢ ∑ i ∈ S2, C a i.1 * C b i.2 * ∑ i_1 ∈ S2, C c i_1.1 * C d i_1.2 * (1 / ‖y.1 - y.2‖ * ((m2 i).f y.1 * (m2 i_1).f y.2)) = 1 / ‖y.1 - y.2‖ * (HS.f (f a) y.1 * HS.f (f b) y.1 * (HS.f (f c) y.2 * HS.f (f d) y.2))
    simp only [ff,B2,sum_mul]; simp only [mul_sum]; sc z l; sc w k; /-> z : ℕ × ℕ;  l : z ∈ S2;  w : ℕ × ℕ;  k : w ∈ S2  ⊢ C a z.1 * C b z.2 * (C c w.1 * C d w.2 * (1 / ‖y.1 - y.2‖ * ((m2 z).f y.1 * (m2 w).f y.2))) = 1 / ‖y.1 - y.2‖ * (C a z.1 * C b z.2 * (m2 z).f y.1 * (C c w.1 * C d w.2 * (m2 w).f y.2)) -/ ring
  --> a b c d : Fin 9
  --> ⊢ (B2 (C a) (C b) fun z => B2 (C c) (C d) fun w => cb (m2 z) (m2 w)) = B2 (C c) (C d) fun z => B2 (C a) (C b) fun w => cb (m2 z) (m2 w)
  · simp only [B2,mul_sum]; rw [sum_comm]; scs; rw [cbc]; /-> x✝³ : ℕ × ℕ;  x✝² : x✝³ ∈ S2;  x✝¹ : ℕ × ℕ;  x✝ : x✝¹ ∈ S2  ⊢ C a x✝¹.1 * C b x✝¹.2 * (C c x✝³.1 * C d x✝³.2 * cb (m2 x✝³) (m2 x✝¹)) = C c x✝³.1 * C d x✝³.2 * (C a x✝¹.1 * C b x✝¹.2 * cb (m2 x✝³) (m2 x✝¹)) -/ ring
  --> ⊢ ∑ i, (1 / 2 * ∑ k, ip (g i k) (g i k) - B2 (C i) (C i) fun z => ∑ A ∈ range 5, cb (m2 z) { c := (nC A).ofLp, s := 0, m := nz A }) + 1 / 2 * ∑ i, ∑ j, ((B2 (C i) (C i) fun z => B2 (C j) (C j) fun w => cb (m2 z) (m2 w)) - if sp (5 + s) i = sp (5 + s) j then B2 (C i) (C j) fun z => B2 (C j) (C i) fun w => cb (m2 z) (m2 w) else 0) + nuclearRepulsion nuclei = upp s + nuclearRepulsion nuclei
  have T (i) : 1/2*∑ k, ip (g i k) (g i k)=B2 (C i) (C i) fun z => t1 (bG z.1) (bG z.2) := by
    simp only [g,lc,sum_ip,smul_ip]; simp only [ip_sum,ip_smul,mul_sum,B2,S2s]
    --> ⊢ ∑ x, ∑ x_1 ∈ range 106, ∑ i_1 ∈ range 106, 1 / 2 * (C i x_1 * (C i i_1 * ip ((bG x_1).d x) ((bG i_1).d x))) = ∑ x ∈ range 106, ∑ x_1 ∈ range 106, C i x * C i x_1 * t1 (bG x) (bG x_1)
    rw [sum_comm]; sr p l; rw [sum_comm]; sr q k
    --> p : ℕ;  l : p < 106;  q : ℕ;  k : q < 106
    --> ⊢ ∑ x, 1 / 2 * (C i p * (C i q * ip ((bG p).d x) ((bG q).d x))) = C i p * C i q * t1 (bG p) (bG q)
    have : t1 (bG p) (bG q)=ip (bG p).h (bG q).T := (t1h (P l) (P k)).ip fun y => by rw [Gha (P l),GTa (P k)]
    simp only [← mul_sum]; rw [Gib (P k) (Gdr (P l)),this]; /-> ⊢ 1 / 2 * (C i p * (C i q * (2 * ip (bG p).h (bG q).T))) = C i p * C i q * ip (bG p).h (bG q).T -/ ring
  have DTe (p q) : DT s p q=∑ i, C i p*C i q := sum_range _
  have DMe (t p q) : DM s t p q=∑ i, if sp (5+s) i=t then C i p*C i q else 0 := sum_range _
  rw [upp]; refine congrArg₂ _ (congrArg₂ _ ?_ (congrArg₂ _ rfl ?_)) rfl
  --> ⊢ … = ∑ p ∈ range 106, ∑ q ∈ range 106, DT s p q * (Numerics.t1 (gc p 0) (gc p 1) (gc p 2) (gs p) (gm p) (gc q 0) (gc q 1) (gc q 2) (gs q) (gm q) - ∑ A ∈ range 5, Numerics.cb (GGx p q) (GGy p q) (GGz p q) (GGs p q) (GGm p q) (nuc A 0) (nuc A 1) (nuc A 2) 0 (nz A))
  · simp only [T,B2,← sum_sub_distrib,← mul_sub]; rw [sum_comm,S2s]; sr p l; sr q k; rw [← sum_mul,DTe]; /-> p : ℕ;  l : p < 106;  q : ℕ;  k : q < 106  ⊢ (∑ i, C i (p, q).1 * C i (p, q).2) * (t1 (bG (p, q).1) (bG (p, q).2) - ∑ x ∈ range 5, cb (m2 (p, q)) { c := (nC x).ofLp, s := 0, m := nz x }) = (∑ i, C i p * C i q) * … -/ rfl
  --> ⊢ … = ∑ p ∈ range 106, ∑ q ∈ range 106, ∑ a ∈ range 106, ∑ b ∈ range 106, (DT s p q * DT s a b - ∑ t ∈ range 2, DM s t p b * DM s t q a) * er (ui p q) (ui a b)
  trans ∑ z ∈ S2, ∑ w ∈ S2, ∑ i, ∑ j, (C i z.1*C i z.2*(C j w.1*C j w.2)-if sp (5+s) i=sp (5+s) j then C i z.1*C j z.2*(C j w.1*C i w.2) else 0)*cb (m2 z) (m2 w)
  --> ⊢ … = ∑ z ∈ S2, ∑ w ∈ S2, ∑ i, ∑ j, (C i z.1 * C i z.2 * (C j w.1 * C j w.2) - if sp (5 + s) i = sp (5 + s) j then C i z.1 * C j z.2 * (C j w.1 * C i w.2) else 0) * cb (m2 z) (m2 w)
  · simp only [sum_comm (s:=S2) (t:=(univ : Finset (Fin 9)))]; sc i l; sc j k
    --> i : Fin 9;  l : i ∈ univ;  j : Fin 9;  k : j ∈ univ
    --> ⊢ … = ∑ x ∈ S2, ∑ x_1 ∈ S2, (C i x.1 * C i x.2 * (C j x_1.1 * C j x_1.2) - if sp (5 + s) i = sp (5 + s) j then C i x.1 * C j x.2 * (C j x_1.1 * C i x_1.2) else 0) * cb (m2 x) (m2 x_1)
    split_ifs <;> simp only [B2,mul_sum,sub_zero,← sum_sub_distrib] <;> (sc z l; sc w k; ring)
  --> ⊢ ∑ z ∈ S2, ∑ w ∈ S2, ∑ i, ∑ j, (C i z.1 * C i z.2 * (C j w.1 * C j w.2) - if sp (5 + s) i = sp (5 + s) j then C i z.1 * C j z.2 * (C j w.1 * C i w.2) else 0) * cb (m2 z) (m2 w) = …
  simp only [S2s]; sr p hp; sr q hq; sr a ha; sr b hb
  --> p : ℕ;  hp : p < 106;  q : ℕ;  hq : q < 106;  a : ℕ;  ha : a < 106;  b : ℕ;  hb : b < 106
  --> ⊢ ∑ x, ∑ x_1, (C x p * C x q * (C x_1 a * C x_1 b) - if sp (5 + s) x = sp (5 + s) x_1 then C x p * C x_1 q * (C x_1 a * C x b) else 0) * cb (m2 (p, q)) (m2 (a, b)) = …
  rw [show er (ui p q) (ui a b)=cb (m2 (p,q)) (m2 (a,b)) by
    have R (u v) (l : v≤ u) : ER u v=cb (mu (bG (pu u)) (bG (qu u))) (mu (bG (pu v)) (bG (qu v))) := if_pos l
    rw [er,R _ _ min_le_max]; rcases le_total (ui p q) (ui a b) with l|l
    --> l : ui p q ≤ ui a b
    --> ⊢ cb (mu (bG (pu (max (ui p q) (ui a b)))) (bG (qu (max (ui p q) (ui a b))))) (mu (bG (pu (min (ui p q) (ui a b)))) (bG (qu (min (ui p q) (ui a b))))) = cb (m2 (p, q)) (m2 (a, b))
    · rw [max_eq_right l,min_eq_left l,uie F hp hq,uie F ha hb,cbc]; /-> ⊢ cb (mu (bG p) (bG q)) (mu (bG a) (bG b)) = cb (m2 (p, q)) (m2 (a, b)) -/ rfl
    --> l : ui a b ≤ ui p q
    --> ⊢ cb (mu (bG (pu (max (ui p q) (ui a b)))) (bG (qu (max (ui p q) (ui a b))))) (mu (bG (pu (min (ui p q) (ui a b)))) (bG (qu (min (ui p q) (ui a b))))) = cb (m2 (p, q)) (m2 (a, b))
    · rw [max_eq_left l,min_eq_right l,uie F hp hq,uie F ha hb]; rfl]
  --> ⊢ … = … * cb (m2 (p, q)) (m2 (a, b))
  simp only [← sum_mul]; refine congrArg₂ _ ?_ rfl
  --> ⊢ ∑ i, ∑ i_1, (C i p * C i q * (C i_1 a * C i_1 b) - if sp (5 + s) i = sp (5 + s) i_1 then C i p * C i_1 q * (C i_1 a * C i b) else 0) = DT s p q * DT s a b - …
  simp only [DTe,DMe,sum_range_succ,sum_range_zero,zero_add,sum_mul_sum,← sum_add_distrib,← sum_sub_distrib]; sc i l; sc j k
  --> i : Fin 9;  l : i ∈ univ;  j : Fin 9;  k : j ∈ univ
  --> ⊢ (C i p * C i q * (C j a * C j b) - if sp (5 + s) i = sp (5 + s) j then C i p * C j q * (C j a * C i b) else 0) = C i p * C i q * (C j a * C j b) - (((if sp (5 + s) i = 0 then C i p * C i b else 0) * if sp (5 + s) j = 0 then C j q * C j a else 0) + (if sp (5 + s) i = 1 then C i p * C i b else 0) * if sp (5 + s) j = 1 then C j q * C j a else 0)
  by_cases x : i.val<5+s <;> by_cases y : j.val<5+s <;> simp [sp,x,y] <;> ring

end
section
open Numerics hiding gk g1 ov cb t1 t2
set_option maxRecDepth 10000
lemma both (F : Facts) {s} (h : s<2) : lw s+nuclearRepulsion nuclei≤(SY (5+s)).groundEnergy ∧ (SY (5+s)).groundEnergy≤Numerics.up s+nuclearRepulsion nuclei := by
  refine ⟨le_csInf ?_ (lowb F h),uppb F h fun _ m => csInf_le ⟨_,lowb F h⟩ m⟩
  --> ⊢ ((SY (5 + s)).energy '' {ψ | (SY (5 + s)).IsState ψ}).Nonempty
  by_contra e
  --> e : ¬((SY (5 + s)).energy '' {ψ | (SY (5 + s)).IsState ψ}).Nonempty  ⊢ False
  linarith [uppb F h (E0:=upp s+nuclearRepulsion nuclei+1) fun x m => (e ⟨x,m⟩).elim]
lemma fina (F : Facts) {a b} (h : lw 1-Numerics.up 0≥a ∧ Numerics.up 1-lw 0< b) : Claim a ∧ ¬Claim b := by
  have A := both F two_pos; have B := both F one_lt_two
  --> A : lw 0 + nuclearRepulsion nuclei ≤ (SY (5 + 0)).groundEnergy ∧ (SY (5 + 0)).groundEnergy ≤ up 0 + nuclearRepulsion nuclei
  --> B : lw 1 + nuclearRepulsion nuclei ≤ (SY (5 + 1)).groundEnergy ∧ (SY (5 + 1)).groundEnergy ≤ up 1 + nuclearRepulsion nuclei
  have : quantity=(SY (5+1)).groundEnergy-(SY (5+0)).groundEnergy := rfl
  unfold Claim; /-> ⊢ a ≤ quantity ∧ ¬b ≤ quantity -/ constructor <;> linarith [A.1,A.2,B.1,B.2,h.1,h.2]
theorem main : Facts → Claim (-49.805) ∧ ¬Claim (135.113) := fun F => by
  --> ⊢ Claim (-49.805) ∧ ¬Claim 135.113
  have h := F.2.2.2.2.2.2.2.2.2.2.2.2.2.2.2.2.2.2.2.2.1
  --> h : lw 1 - up 0 ≥ -49.805 ∧ up 1 - lw 0 < 135.113
  exact fina F ⟨by linarith [h.1],by linarith [h.2]⟩

end
```
